# Three negative kaons and one neon-20 nucleus: energy: bounds proved in Lean

## Problem

I want rigorous lower and upper bounds on the ground-state energy of three negative kaons and one neon-20 nucleus, in hartree. The Hamiltonian is the nonrelativistic Coulomb one for point charges, with no other interaction. All the particles move, and the Lean file below gives their masses in electron masses. Each negative kaon is a boson of spin 0.

## Result

The exact value is between -124229.0899425 and -124228.9628618. The bounds differ by 0.0001% of the size of the lower one.

## The claim in Lean 4

```lean
import Mathlib

open MeasureTheory

abbrev Space := EuclideanSpace ℝ (Fin 3)

/-- `N` quantum particles: their masses, their potential energy, and a condition on their wave function. -/
structure Particles (N : ℕ) where
  mass : Fin N → ℝ
  potential : (Fin N → Space) → ℝ
  Allowed : ((Fin N → Space) → ℝ) → Prop

def Particles.IsState {N : ℕ} (S : Particles N) (ψ : (Fin N → Space) → ℝ) : Prop :=
  ContDiff ℝ (⊤ : ℕ∞) ψ ∧ HasCompactSupport ψ ∧ S.Allowed ψ ∧ ∫ x, ψ x ^ 2 = 1

noncomputable def kinetic {N : ℕ} (mass : Fin N → ℝ) (ψ : (Fin N → Space) → ℝ)
    (x : Fin N → Space) : ℝ :=
  ∑ i, ∑ k, fderiv ℝ ψ x (Pi.single i (EuclideanSpace.single k 1)) ^ 2 / (2 * mass i)

noncomputable def Particles.energy {N : ℕ} (S : Particles N) (ψ : (Fin N → Space) → ℝ) : ℝ :=
  ∫ x, (kinetic S.mass ψ x + S.potential x * ψ x ^ 2)

noncomputable def Particles.groundEnergy {N : ℕ} (S : Particles N) : ℝ :=
  sInf (S.energy '' {ψ | S.IsState ψ})

/-- The Pauli principle for electrons, of which the first `up` have spin up and the rest spin down. -/
def Pauli {N : ℕ} (up : ℕ) (ψ : (Fin N → Space) → ℝ) : Prop :=
  ∀ i j : Fin N, i ≠ j → (i.val < up ↔ j.val < up) → ∀ x, ψ (x ∘ Equiv.swap i j) = -ψ x

/-- The Coulomb energy of electrons at `x`, among nuclei given as (charge, position). -/
noncomputable def coulomb {N : ℕ} (nuclei : List (ℝ × Space)) (x : Fin N → Space) : ℝ :=
  ∑ i, ((∑ j ∈ Finset.Iio i, 1 / ‖x i - x j‖) - (nuclei.map fun n => n.1 / ‖x i - n.2‖).sum)

/-- The Coulomb repulsion of the nuclei, with each pair counted once. -/
noncomputable def nuclearRepulsion : List (ℝ × Space) → ℝ
  | [] => 0
  | n :: rest => (rest.map fun m => n.1 * m.1 / ‖n.2 - m.2‖).sum + nuclearRepulsion rest

/-- `N` electrons, `up` of them with spin up, among fixed nuclei. -/
noncomputable def molecule (N up : ℕ) (nuclei : List (ℝ × Space)) : Particles N where
  mass _ := 1
  potential x := coulomb nuclei x + nuclearRepulsion nuclei
  Allowed := Pauli up

/-- The same particles, with a further condition on their wave function. -/
def Particles.restrict {N : ℕ} (S : Particles N) (P : ((Fin N → Space) → ℝ) → Prop) : Particles N :=
  { S with Allowed := fun ψ => S.Allowed ψ ∧ P ψ }

/-- The same particles, with `V` added to their potential energy. -/
def Particles.perturb {N : ℕ} (S : Particles N) (V : (Fin N → Space) → ℝ) : Particles N :=
  { S with potential := fun x => S.potential x + V x }

/-- The energy levels, by the min-max principle. They are counted from 0, with multiplicity. -/
noncomputable def Particles.level {N : ℕ} (S : Particles N) (k : ℕ) : ℝ :=
  sInf {E | ∃ ψ : Fin (k + 1) → (Fin N → Space) → ℝ, ∀ c : Fin (k + 1) → ℝ, ∑ a, c a ^ 2 = 1 →
    S.IsState (∑ a, c a • ψ a) ∧ S.energy (∑ a, c a • ψ a) ≤ E}

noncomputable def mean {N : ℕ} (f ψ : (Fin N → Space) → ℝ) : ℝ :=
  ∫ x, f x * ψ x ^ 2

/-- The value of `A` in the ground state, or its least value if there are several: the lower limit of
`A ψ` as the energy of `ψ` tends to the lowest. -/
noncomputable def Particles.groundValue {N : ℕ} (S : Particles N) (A : ((Fin N → Space) → ℝ) → ℝ) : ℝ :=
  sSup {a | ∃ ε > 0, ∀ ψ, S.IsState ψ → S.energy ψ ≤ S.groundEnergy + ε → a ≤ A ψ}

/-- Moving point charges, among any fixed nuclei. Particles with the same label are identical and have
the same spin projection. They are bosons if that label is in `bosons`, and otherwise fermions. -/
noncomputable def moving (N : ℕ) (mass charge : Fin N → ℝ) (label : Fin N → ℕ) (bosons : List ℕ)
    (fixed : List (ℝ × Space)) : Particles N where
  mass := mass
  potential x := (∑ i, ((∑ j ∈ Finset.Iio i, charge i * charge j / ‖x i - x j‖) +
    (fixed.map fun n => charge i * n.1 / ‖x i - n.2‖).sum)) + nuclearRepulsion fixed
  Allowed ψ := ∀ i j, i ≠ j → label i = label j →
    ∀ x, ψ (x ∘ Equiv.swap i j) = if label i ∈ bosons then ψ x else -ψ x

noncomputable def particles : Particles 4 :=
  moving 4
    (mass := ![966.1, 966.1, 966.1, 36434])
    (charge := ![-1, -1, -1, 10])
    (label := ![0, 0, 0, 1])
    (bosons := [0]) (fixed := [])

noncomputable def quantity : ℝ :=
  particles.groundEnergy

def Claim (bound : ℝ) : Prop :=
  bound ≤ quantity
```

## Numerical facts

These assertions were checked in ball arithmetic. The proof assumes them, as the proposition `Facts` about exact real numbers, with their definitions in the namespace `Numerics`. A body of `...` stands for an array in the certificate.

```python
bits=256
def size() -> Nat: ...
def al(i:Nat,j:Nat) -> Real: ...
def co(i:Nat) -> Real: ...
kap=9661/364340
cp=2/sqrt(pi)
def det(a0:Real,a1:Real,a2:Real,a3:Real,a4:Real,a5:Real) -> Real:
    return a0*(a1*(a2 + a4 + a5) + a2*(a3 + a5) + a3*(a4 + a5) + a4*a5) + a1*(a2*(a3 + a4) + a3*(a4 + a5) + a4*a5) + a2*(a3*(a4 + a5) + a4*a5)
def tau(a0:Real,a1:Real,a2:Real,a3:Real,a4:Real,a5:Real) -> Real:
    return 6*(a0*kap + a0 + a1*kap + a1 + a2*kap + a2 + 2*a3 + 2*a4 + 2*a5)
def bb0(a0:Real,a1:Real,a2:Real,a3:Real,a4:Real,a5:Real) -> Real:
    return 4*(a0**2*kap + a0**2 + a0*a1*kap + a0*a2*kap + a0*a3 + a0*a4 - a1*a3 - a2*a4)
def bb1(a0:Real,a1:Real,a2:Real,a3:Real,a4:Real,a5:Real) -> Real:
    return 4*(a0*a1*kap - a0*a3 + a1**2*kap + a1**2 + a1*a2*kap + a1*a3 + a1*a5 - a2*a5)
def bb2(a0:Real,a1:Real,a2:Real,a3:Real,a4:Real,a5:Real) -> Real:
    return 4*(a0*a2*kap - a0*a4 + a1*a2*kap - a1*a5 + a2**2*kap + a2**2 + a2*a4 + a2*a5)
def bb3(a0:Real,a1:Real,a2:Real,a3:Real,a4:Real,a5:Real) -> Real:
    return -4*(a0*a1*kap - a0*a3 - a1*a3 - 2*a3**2 - a3*a4 - a3*a5 + a4*a5)
def bb4(a0:Real,a1:Real,a2:Real,a3:Real,a4:Real,a5:Real) -> Real:
    return -4*(a0*a2*kap - a0*a4 - a2*a4 - a3*a4 + a3*a5 - 2*a4**2 - a4*a5)
def bb5(a0:Real,a1:Real,a2:Real,a3:Real,a4:Real,a5:Real) -> Real:
    return -4*(a1*a2*kap - a1*a5 - a2*a5 + a3*a4 - a3*a5 - a4*a5 - 2*a5**2)
def asn(x:Real,y:Real) -> Real:
    return arcsin(x/y)/x
def asz(x:Real,y:Real) -> Real:
    return asn(x,y) if 0<abs(x) else 1/y
def k0(a0:Real,a1:Real,a2:Real,a3:Real,a4:Real,a5:Real) -> Real:
    d=det(a0,a1,a2,a3,a4,a5)
    return 1/(d*sqrt(d))
def k1(a0:Real,a1:Real,a2:Real,a3:Real,a4:Real,a5:Real,b0:Real,b1:Real,b2:Real,b3:Real,b4:Real,b5:Real,t:Real) -> Real:
    d=det(a0,a1,a2,a3,a4,a5)
    p0=a1*(a2 + a4 + a5) + a2*(a3 + a5) + a3*(a4 + a5) + a4*a5
    p1=a0*(a2 + a4 + a5) + a2*(a3 + a4) + a3*(a4 + a5) + a4*a5
    p2=a0*(a1 + a3 + a5) + a1*(a3 + a4) + a3*(a4 + a5) + a4*a5
    p3=a0*(a2 + a4 + a5) + a1*(a2 + a4 + a5) + a2*(a4 + a5)
    p4=a0*(a1 + a3 + a5) + a1*(a2 + a3 + a5) + a2*(a3 + a5)
    p5=a0*(a1 + a2 + a3 + a4) + a1*(a3 + a4) + a2*(a3 + a4)
    s0=sqrt(p0)
    s1=sqrt(p1)
    s2=sqrt(p2)
    s3=sqrt(p3)
    s4=sqrt(p4)
    s5=sqrt(p5)
    return (t-3/2*(b0*p0+b1*p1+b2*p2+b3*p3+b4*p4+b5*p5)/d)/(d*sqrt(d))+2*cp/d*((1/s3+1/s4+1/s5)/5-2*(1/s0+1/s1+1/s2))
def k2(a0:Real,a1:Real,a2:Real,a3:Real,a4:Real,a5:Real,b0:Real,b1:Real,b2:Real,b3:Real,b4:Real,b5:Real,c0:Real,c1:Real,c2:Real,c3:Real,c4:Real,c5:Real,t:Real,u:Real) -> Real:
    d=det(a0,a1,a2,a3,a4,a5)
    p0=a1*(a2 + a4 + a5) + a2*(a3 + a5) + a3*(a4 + a5) + a4*a5
    p1=a0*(a2 + a4 + a5) + a2*(a3 + a4) + a3*(a4 + a5) + a4*a5
    p2=a0*(a1 + a3 + a5) + a1*(a3 + a4) + a3*(a4 + a5) + a4*a5
    p3=a0*(a2 + a4 + a5) + a1*(a2 + a4 + a5) + a2*(a4 + a5)
    p4=a0*(a1 + a3 + a5) + a1*(a2 + a3 + a5) + a2*(a3 + a5)
    p5=a0*(a1 + a2 + a3 + a4) + a1*(a3 + a4) + a2*(a3 + a4)
    s0=sqrt(p0)
    s1=sqrt(p1)
    s2=sqrt(p2)
    s3=sqrt(p3)
    s4=sqrt(p4)
    s5=sqrt(p5)
    m10=a2 + a4 + a5
    m20=a1 + a3 + a5
    m21=a0 + a3 + a4
    m30=a2 + a4 + a5
    m31=a2 + a4 + a5
    m32=a0 + a1 + a4 + a5
    m40=a1 + a3 + a5
    m41=a0 + a2 + a3 + a5
    m42=a1 + a3 + a5
    m43=a0 + a1 + a2
    m50=a1 + a2 + a3 + a4
    m51=a0 + a3 + a4
    m52=a0 + a3 + a4
    m53=a0 + a1 + a2
    m54=a0 + a1 + a2
    z0=b0+c0
    z1=b1+c1
    z2=b2+c2
    z3=b3+c3
    z4=b4+c4
    z5=b5+c5
    x=(b0*p0+b1*p1+b2*p2+b3*p3+b4*p4+b5*p5)/d
    y=(c0*p0+c1*p1+c2*p2+c3*p3+c4*p4+c5*p5)/d
    w=t+u-x-y
    return (t*u-3/2*(t*y+u*x+(b0*(m10*c1+m20*c2+m30*c3+m40*c4+m50*c5)+b1*(m10*c0+m21*c2+m31*c3+m41*c4+m51*c5)+b2*(m20*c0+m21*c1+m32*c3+m42*c4+m52*c5)+b3*(m30*c0+m31*c1+m32*c2+m43*c4+m53*c5)+b4*(m40*c0+m41*c1+m42*c2+m43*c3+m54*c5)+b5*(m50*c0+m51*c1+m52*c2+m53*c3+m54*c4))/d)+15/4*x*y)/(d*sqrt(d))+cp/d*(((w-(m30*z0+m31*z1+m32*z2+m43*z4+m53*z5)/2/p3)/s3+(w-(m40*z0+m41*z1+m42*z2+m43*z3+m54*z5)/2/p4)/s4+(w-(m50*z0+m51*z1+m52*z2+m53*z3+m54*z4)/2/p5)/s5)/5-2*((w-(m10*z1+m20*z2+m30*z3+m40*z4+m50*z5)/2/p0)/s0+(w-(m10*z0+m21*z2+m31*z3+m41*z4+m51*z5)/2/p1)/s1+(w-(m20*z0+m21*z1+m32*z3+m42*z4+m52*z5)/2/p2)/s2))+cp*cp/sqrt(d)*(8*(pi/4/p0+asz(a2*a3 + a3*a4 + a3*a5 + a4*a5,s1*s0)+pi/4/p1+asz(a1*a4 + a3*a4 + a3*a5 + a4*a5,s2*s0)+asz(a0*a5 + a3*a4 + a3*a5 + a4*a5,s2*s1)+pi/4/p2)-4/5*(asz(a1*a2 + a1*a4 + a1*a5 + a2*a5,s3*s0)+asz(-a0*a2 - a0*a4 - a0*a5 - a2*a4,s3*s1)+asz(-a0*a5 + a1*a4,s3*s2)+asz(a1*a2 + a1*a5 + a2*a3 + a2*a5,s4*s0)+asz(-a0*a5 + a2*a3,s4*s1)+asz(-a0*a1 - a0*a3 - a0*a5 - a1*a3,s4*s2)+asz(-a1*a4 + a2*a3,s5*s0)+asz(a0*a2 + a0*a4 + a2*a3 + a2*a4,s5*s1)+asz(-a0*a1 - a0*a3 - a1*a3 - a1*a4,s5*s2))+2/25*(pi/4/p3+asz(a0*a5 + a1*a2 + a1*a5 + a2*a5,s4*s3)+pi/4/p4+asz(-a0*a2 - a0*a4 - a1*a4 - a2*a4,s5*s3)+asz(a0*a1 + a0*a3 + a1*a3 + a2*a3,s5*s4)+pi/4/p5))
def nz(a0:Real,a1:Real,a2:Real,a3:Real,a4:Real,a5:Real) -> Real:
    return 1.5
@table(size(),6,6)
def ap(i:Nat,g:Nat,e:Nat) -> Real:
    return ((al(i,0)) if e==0 else (al(i,1)) if e==1 else (al(i,2)) if e==2 else (al(i,3)) if e==3 else (al(i,4)) if e==4 else (al(i,5))) if g==0 else ((al(i,0)) if e==0 else (al(i,2)) if e==1 else (al(i,1)) if e==2 else (al(i,4)) if e==3 else (al(i,3)) if e==4 else (al(i,5))) if g==1 else ((al(i,1)) if e==0 else (al(i,0)) if e==1 else (al(i,2)) if e==2 else (al(i,3)) if e==3 else (al(i,5)) if e==4 else (al(i,4))) if g==2 else ((al(i,1)) if e==0 else (al(i,2)) if e==1 else (al(i,0)) if e==2 else (al(i,5)) if e==3 else (al(i,3)) if e==4 else (al(i,4))) if g==3 else ((al(i,2)) if e==0 else (al(i,0)) if e==1 else (al(i,1)) if e==2 else (al(i,4)) if e==3 else (al(i,5)) if e==4 else (al(i,3))) if g==4 else ((al(i,2)) if e==0 else (al(i,1)) if e==1 else (al(i,0)) if e==2 else (al(i,5)) if e==3 else (al(i,4)) if e==4 else (al(i,3)))
@table(size(),6,7)
def bp(i:Nat,g:Nat,e:Nat) -> Real:
    return (bb0(ap(i,g,0),ap(i,g,1),ap(i,g,2),ap(i,g,3),ap(i,g,4),ap(i,g,5))) if e==0 else (bb1(ap(i,g,0),ap(i,g,1),ap(i,g,2),ap(i,g,3),ap(i,g,4),ap(i,g,5))) if e==1 else (bb2(ap(i,g,0),ap(i,g,1),ap(i,g,2),ap(i,g,3),ap(i,g,4),ap(i,g,5))) if e==2 else (bb3(ap(i,g,0),ap(i,g,1),ap(i,g,2),ap(i,g,3),ap(i,g,4),ap(i,g,5))) if e==3 else (bb4(ap(i,g,0),ap(i,g,1),ap(i,g,2),ap(i,g,3),ap(i,g,4),ap(i,g,5))) if e==4 else (bb5(ap(i,g,0),ap(i,g,1),ap(i,g,2),ap(i,g,3),ap(i,g,4),ap(i,g,5))) if e==5 else (tau(ap(i,g,0),ap(i,g,1),ap(i,g,2),ap(i,g,3),ap(i,g,4),ap(i,g,5)))
def el0(i:Nat,j:Nat,g:Nat) -> Real:
    return k0(ap(i,0,0)+ap(j,g,0),ap(i,0,1)+ap(j,g,1),ap(i,0,2)+ap(j,g,2),ap(i,0,3)+ap(j,g,3),ap(i,0,4)+ap(j,g,4),ap(i,0,5)+ap(j,g,5))
tot0=sum(sum((real(1) if j==i else real(2))*(co(i)*co(j)*sum(el0(i,j,g) for g in range(6))) for j in range(i+1)) for i in range(size()))
def el1(i:Nat,j:Nat,g:Nat) -> Real:
    return k1(ap(i,0,0)+ap(j,g,0),ap(i,0,1)+ap(j,g,1),ap(i,0,2)+ap(j,g,2),ap(i,0,3)+ap(j,g,3),ap(i,0,4)+ap(j,g,4),ap(i,0,5)+ap(j,g,5),bp(i,0,0)+bp(j,g,0),bp(i,0,1)+bp(j,g,1),bp(i,0,2)+bp(j,g,2),bp(i,0,3)+bp(j,g,3),bp(i,0,4)+bp(j,g,4),bp(i,0,5)+bp(j,g,5),bp(i,0,6)+bp(j,g,6))
tot1=sum(sum((real(1) if j==i else real(2))*(co(i)*co(j)*sum(el1(i,j,g) for g in range(6))) for j in range(i+1)) for i in range(size()))
def el2(i:Nat,j:Nat,g:Nat) -> Real:
    return k2(ap(i,0,0)+ap(j,g,0),ap(i,0,1)+ap(j,g,1),ap(i,0,2)+ap(j,g,2),ap(i,0,3)+ap(j,g,3),ap(i,0,4)+ap(j,g,4),ap(i,0,5)+ap(j,g,5),bp(i,0,0),bp(i,0,1),bp(i,0,2),bp(i,0,3),bp(i,0,4),bp(i,0,5),bp(j,g,0),bp(j,g,1),bp(j,g,2),bp(j,g,3),bp(j,g,4),bp(j,g,5),bp(i,0,6),bp(j,g,6))
tot2=sum(sum((real(1) if j==i else real(2))*(co(i)*co(j)*sum(el2(i,j,g) for g in range(6))) for j in range(i+1)) for i in range(size()))
def mi1(a0:Real,a1:Real,a2:Real,a3:Real,a4:Real,a5:Real) -> Real:
    return a2 + a4 + a5
def mi2(a0:Real,a1:Real,a2:Real,a3:Real,a4:Real,a5:Real) -> Real:
    return a1*(a2 + a4 + a5) + a2*(a3 + a5) + a3*(a4 + a5) + a4*a5
assert all(0<mi1(ap(i,g,0),ap(i,g,1),ap(i,g,2),ap(i,g,3),ap(i,g,4),ap(i,g,5)) for i in range(size()) for g in range(6))
assert all(0<mi2(ap(i,g,0),ap(i,g,1),ap(i,g,2),ap(i,g,3),ap(i,g,4),ap(i,g,5)) for i in range(size()) for g in range(6))
assert all(0<det(ap(i,g,0),ap(i,g,1),ap(i,g,2),ap(i,g,3),ap(i,g,4),ap(i,g,5)) for i in range(size()) for g in range(6))
assert all(0<mi1(ap(i,0,0)+ap(j,g,0),ap(i,0,1)+ap(j,g,1),ap(i,0,2)+ap(j,g,2),ap(i,0,3)+ap(j,g,3),ap(i,0,4)+ap(j,g,4),ap(i,0,5)+ap(j,g,5)) and 0<mi2(ap(i,0,0)+ap(j,g,0),ap(i,0,1)+ap(j,g,1),ap(i,0,2)+ap(j,g,2),ap(i,0,3)+ap(j,g,3),ap(i,0,4)+ap(j,g,4),ap(i,0,5)+ap(j,g,5)) and 0<det(ap(i,0,0)+ap(j,g,0),ap(i,0,1)+ap(j,g,1),ap(i,0,2)+ap(j,g,2),ap(i,0,3)+ap(j,g,3),ap(i,0,4)+ap(j,g,4),ap(i,0,5)+ap(j,g,5)) and 0<abs(nz(ap(i,0,0)+ap(j,g,0),ap(i,0,1)+ap(j,g,1),ap(i,0,2)+ap(j,g,2),ap(i,0,3)+ap(j,g,3),ap(i,0,4)+ap(j,g,4),ap(i,0,5)+ap(j,g,5))) for i in range(size()) for j in range(i+1) for g in range(6))
assert 0<tot0
en=tot1/2/tot0
assert show(48305*en)<0
assert show(48305*(tot2/tot0+2.25*en)/(en+2.25))<0
#F
assert tot1/2<(-124228.9628618)/48305*tot0
assert tot2+(9/4-(-124229.0899425)/48305)*tot1/2-9/4*(-124229.0899425)/48305*tot0<0
```

The certificate's arrays, by value or by size: size = 1000; al: 1000 × 6; co: 1000.

The calls to `show` printed:

```text
[-124228.9628628188908410569 +/- 2.12e-20]
[-124229.0881187248219708616 +/- 2.76e-21]
```

## Proof

Comments that start with `-->` or `/->` are Lean's own output: what is new in the first goal and its hypotheses before the next tactic, apart from very long entries. In them, … is a subterm that hasn't changed since that goal or hypothesis was last shown.

```lean
noncomputable section
open MeasureTheory Real Filter Topology Set
set_option maxHeartbeats 2000000
section
variable {E F:Type} [NormedAddCommGroup E] [NormedSpace ℝ E] [FiniteDimensional ℝ E] [MeasureSpace E] [BorelSpace E] [(volume:Measure E).IsAddHaarMeasure]
 [NormedAddCommGroup F] [NormedSpace ℝ F] [FiniteDimensional ℝ F] [MeasureSpace F] [BorelSpace F] [(volume:Measure F).IsAddHaarMeasure]
instance haarP : (volume:Measure (E×F)).IsAddHaarMeasure := Measure.prod.instIsAddHaarMeasure _ _
abbrev L2 (f:E→ℝ) := MemLp f 2 volume
notation "Sm" => ContDiff ℝ ((⊤:ℕ∞):WithTop ℕ∞)
notation "CS" => HasCompactSupport
def dd (v:E) (f:E→ℝ) (x:E) := fderiv ℝ f x v
def ip (f g:E→ℝ) := ∫ x,f x*g x
lemma im {f g:E→ℝ} (a:L2 f) (b:L2 g): Integrable fun x=>f x*g x := a.integrable_mul b
lemma ipc (f g:E→ℝ): ip f g=ip g f := by simp [ip,mul_comm]
lemma ipn (f:E→ℝ): 0≤ ip f f := integral_nonneg fun _=>mul_self_nonneg _
lemma ipl {f g h:E→ℝ} (a:L2 f) (b:L2 g) (c:L2 h) (t:ℝ): ip (fun x=>f x-t*g x) h=ip f h-t*ip g h := by
 simp only [ip,sub_mul,mul_assoc]
 --> ⊢ ∫ (x : E), f x * h x - t * (g x * h x) = (∫ (x : E), f x * h x) - t * ∫ (x : E), g x * h x
 rw [integral_sub (im a c) ((im b c).const_mul t),integral_const_mul]
lemma ls {f g:E→ℝ} (a:L2 f) (b:L2 g) (t:ℝ): L2 fun x=>f x-t*g x := a.sub (b.const_mul t)
lemma ipr {f g h:E→ℝ} (a:L2 f) (b:L2 g) (c:L2 h) (t:ℝ): ip h (fun x=>f x-t*g x)=ip h f-t*ip h g := by
 simp only [ipc h,ipl a b c]
lemma ips {f g:E→ℝ} (a:L2 f) (b:L2 g) (t:ℝ): ip (fun x=>f x-t*g x) (fun x=>f x-t*g x)=ip f f-2*t*ip f g+t^2*ip g g := by
 rw [ipl a b (ls a b t),ipr a b a,ipr a b b,ipc g f];/-> ⊢ ip f f - t * ip f g - t * (ip f g - t * ip g g) = ip f f - 2 * t * ip f g + t ^ 2 * ip g g -/ ring
lemma smd {f:E→ℝ} (h:Sm f) (v:E): Sm (dd v f) := (h.fderiv_right (by simp)).clm_apply contDiff_const
lemma df {f:E→ℝ} (h:Sm f) (x:E): DifferentiableAt ℝ f x := h.differentiable (by simp) x
lemma ddl {f:E→ℝ} (h:Sm f) (v x:E): dd v f x=deriv (fun t:ℝ=>f (x+t•v)) 0 := (df h x).lineDeriv_eq_fderiv.symm
lemma ddm {f g:E→ℝ} (a:Sm f) (b:Sm g) (v x:E): dd v (fun x=>f x*g x) x=f x*dd v g x+dd v f x*g x := by
 simp [dd,fderiv_fun_mul (df a x) (df b x),mul_comm]
lemma dds {f g:E→ℝ} (a:Sm f) (b:Sm g) (t:ℝ) (v:E): dd v (fun x=>f x-t*g x)=fun x=>dd v f x-t*dd v g x := by
 ext x;/-> x : E  ⊢ dd v (fun x => f x - t * g x) x = dd v f x - t * dd v g x -/ simp [dd,fderiv_fun_sub (df a x) ((df b x).const_mul t),fderiv_const_mul (df b x)]
lemma ddc {f:F→ℝ} {k:E→F} (a:Sm f) (b:Sm k) (v x:E) (w z:F) (h:∀t:ℝ,k (x+t•v)=k x+t•w+t^2•z): dd v (fun x=>f (k x)) x=dd w f (k x) := by
 rw [ddl (by fun_prop)]
 --> ⊢ deriv (fun t => f (k (x + t • v))) 0 = dd w f (k x)
 have H:HasDerivAt (fun t:ℝ=>k (x+t•v)) w 0 := by
  simp only [h]
  --> ⊢ HasDerivAt (fun t => k x + t • w + t ^ 2 • z) w 0
  simpa using (((hasDerivAt_id' (0:ℝ)).smul_const w).const_add (k x)).fun_add ((hasDerivAt_pow 2 (0:ℝ)).smul_const z)
 exact ((df a (k x)).hasFDerivAt.comp_hasDerivAt_of_eq 0 H (by simp)).deriv
structure Dom (V u:E→ℝ):Prop where
 s:Sm u
 l:L2 u
 d:∀v,L2 (dd v u)
 p:L2 fun x=>V x*u x
lemma Dom.sub {V f g:E→ℝ} (a:Dom V f) (b:Dom V g) (t:ℝ): Dom V fun x=>f x-t*g x :=
 ⟨a.s.sub (contDiff_const.mul b.s),ls a.l b.l t,fun v=>by rw [dds a.s b.s];exact ls (a.d v) (b.d v) t,by convert ls a.p b.p t using 2;/-> x✝ : E  ⊢ V x✝ * (f x✝ - t * g x✝) = V x✝ * f x✝ - t * (V x✝ * g x✝) -/ ring⟩
lemma Dom.cs {V g u:E→ℝ} (h:Dom V g) (p:∀x,g x≠0) (a:Sm u) (b:CS u): Dom V u := by
 refine ⟨a,a.continuous.memLp_of_hasCompactSupport b,fun v=>(smd a v).continuous.memLp_of_hasCompactSupport (b.fderiv_apply ℝ v),?_⟩
 --> ⊢ L2 fun x => V x * u x
 have k:MemLp (fun x=>u x*(g x)⁻¹) ⊤ volume := (a.continuous.mul (h.s.continuous.inv₀ p)).memLp_of_hasCompactSupport b.mul_right
 have j:L2 _ := h.p.mul' k
 --> j : L2 fun x => u x * (g x)⁻¹ * (V x * g x)
 convert j using 2 with x
 --> x : E  ⊢ V x * u x = u x * (g x)⁻¹ * (V x * g x)
 have:=p x;/-> this : g x ≠ 0 -/ field_simp
variable {I:Type} [Fintype I] (w:I→ℝ) (v:I→E)
def de (V u:E→ℝ) (x:E) := ∑i,w i*(dd (v i) u x*dd (v i) u x)+u x*(V x*u x)
def QQ (V u:E→ℝ) := ∫x,de w v V u x
def HH (V u:E→ℝ) (x:E) := V x*u x-∑i,w i*dd (v i) (dd (v i) u) x
lemma dei {V u:E→ℝ} (a:Dom V u): Integrable (de w v V u) := (integrable_finset_sum _ fun i _=>(im (a.d _) (a.d _)).const_mul (w i)).add (im a.l a.p)
lemma ism {f:I→E→ℝ} (h:∀i,Integrable (f i)): ∫x,∑i,w i*f i x=∑i,w i*∫x,f i x := by
 rw [integral_finset_sum _ fun i _=>(h i).const_mul _];/-> ⊢ ∑ i, ∫ (a : E), w i * f i a = ∑ i, w i * ∫ (x : E), f i x -/ simp only [integral_const_mul]
lemma Qe {V u:E→ℝ} (a:Dom V u): QQ w v V u=∑i,w i*ip (dd (v i) u) (dd (v i) u)+ip u (fun x=>V x*u x) := by
 unfold QQ de ip
 --> ⊢ ∫ (x : E), ∑ i, w i * (dd (v i) u x * dd (v i) u x) + u x * (V x * u x) = (∑ i, w i * ∫ (x : E), dd (v i) u x * dd (v i) u x) + ∫ (x : E), u x * (fun x => V x * u x) x
 rw [integral_add (integrable_finset_sum _ fun i _=>(im (a.d _) (a.d _)).const_mul (w i)) (im a.l a.p),ism w fun i=>im (a.d _) (a.d _)]
def D2 (V g:E→ℝ) := Dom V g ∧ ∀v,L2 (dd v (dd v g))
lemma Hl {V g:E→ℝ} (b:D2 V g): L2 (HH w v V g) := b.1.p.sub (memLp_finset_sum _ fun i _=>(b.2 _).const_mul (w i))
lemma ibp {V u g:E→ℝ} (a:Dom V u) (b:D2 V g): ip u (HH w v V g)=∑i,w i*ip (dd (v i) u) (dd (v i) g)+ip u (fun x=>V x*g x) := by
 have h z: ∫x,u x*dd z (dd z g) x= -∫x,dd z u x*dd z g x := integral_mul_fderiv_eq_neg_fderiv_mul_of_integrable (im (a.d z) (b.1.d z)) (im a.l (b.2 z)) (im a.l (b.1.d z)) (fun x _=>df a.s x) (fun x _=>df (smd b.1.s z) x)
 simp only [ip,HH,mul_sub,Finset.mul_sum,mul_left_comm (u _) (w _)]
 --> ⊢ ∫ (x : E), u x * (V x * g x) - ∑ x_1, w x_1 * (u x * dd (v x_1) (dd (v x_1) g) x) = (∑ i, w i * ∫ (x : E), dd (v i) u x * dd (v i) g x) + ∫ (x : E), u x * (V x * g x)
 rw [integral_sub (im a.l b.1.p) (integrable_finset_sum _ fun i _=>(im a.l (b.2 _)).const_mul (w i)),ism w fun i=>im a.l (b.2 _)]
 --> ⊢ (∫ (a : E), u a * (V a * g a)) - ∑ i, w i * ∫ (x : E), u x * dd (v i) (dd (v i) g) x = …
 simp [h,add_comm]
lemma QH {V g:E→ℝ} (b:D2 V g): QQ w v V g=ip g (HH w v V g) := by rw [ibp w v b.1 b,Qe w v b.1]
lemma shift {V u g:E→ℝ} (a:Dom V u) (b:D2 V g) (t:ℝ): QQ w v V (fun x=>u x-t*g x)=QQ w v V u-2*t*ip u (HH w v V g)+t^2*ip g (HH w v V g) := by
 rw [Qe w v (a.sub b.1 t),Qe w v a,ibp w v a b,ibp w v b.1 b]
 --> ⊢ (∑ i, w i * ip (dd (v i) fun x => u x - t * g x) (dd (v i) fun x => u x - t * g x) + ip (fun x => u x - t * g x) fun x => V x * (u x - t * g x)) = (∑ i, w i * ip (dd (v i) u) (dd (v i) u) + ip u fun x => V x * u x) - 2 * t * (∑ i, w i * ip (dd (v i) u) (dd (v i) g) + ip u fun x => V x * g x) + t ^ 2 * (∑ i, w i * ip (dd (v i) g) (dd (v i) g) + ip g fun x => V x * g x)
 simp only [dds a.s b.1.s,ips (a.d _) (b.1.d _),mul_sub,mul_add,mul_left_comm (V _) t,mul_left_comm (w _),Finset.sum_add_distrib,Finset.sum_sub_distrib,←Finset.mul_sum]
 --> ⊢ (∑ x, w x * ip (dd (v x) u) (dd (v x) u) - 2 * t * … + t ^ 2 * … + ip (fun x => u x - t * g x) fun x => V x * u x - t * (V x * g x)) = (∑ i, w i * ip (dd (v i) u) (dd (v i) u) + ip u fun x => V x * u x) - (2 * t * ∑ i, w i * ip (dd (v i) u) (dd (v i) g) + 2 * t * ip u fun x => V x * g x) + (t ^ 2 * ∑ i, w i * ip (dd (v i) g) (dd (v i) g) + t ^ 2 * ip g fun x => V x * g x)
 rw [ipl a.l b.1.l (ls a.p b.1.p t),ipr a.p b.1.p a.l,ipr a.p b.1.p b.1.l,show ip g (fun x=>V x*u x)=ip u (fun x=>V x*g x) by unfold ip;congr 1;ext x;/-> x : E  ⊢ g x * (fun x => V x * u x) x = u x * (fun x => V x * g x) x -/ ring]
 --> ⊢ … + (((ip u fun x => V x * u x) - t * ip u fun x => V x * g x) - t * ((ip u fun x => V x * g x) - t * ip g fun x => V x * g x)) = …
 ring
def App (f:ℕ→E→ℝ) (g:E→ℝ) := (∀n,L2 (f n)) ∧ (∃b,L2 b ∧ ∀n x,|f n x|≤b x) ∧ ∀x,Tendsto (f · x) atTop (𝓝 (g x))
lemma App.ip {f k:ℕ→E→ℝ} {g h} (a:App f g) (b:App k h): Tendsto (fun n=>ip (f n) (k n)) atTop (𝓝 (ip g h)) := by
 obtain ⟨a,⟨p,p1,p2⟩,a2⟩:=a
 --> a : ∀ (n : ℕ), L2 (f n);  a2 : ∀ (x : E), Tendsto (fun x_1 => f x_1 x) atTop (𝓝 (g x));  p : E → ℝ
 --> p1 : L2 p;  p2 : ∀ (n : ℕ) (x : E), |f n x| ≤ p x
 obtain ⟨b,⟨q,q1,q2⟩,b2⟩:=b
 --> b : ∀ (n : ℕ), L2 (k n);  b2 : ∀ (x : E), Tendsto (fun x_1 => k x_1 x) atTop (𝓝 (h x));  q : E → ℝ
 --> q1 : L2 q;  q2 : ∀ (n : ℕ) (x : E), |k n x| ≤ q x
 refine tendsto_integral_of_dominated_convergence _ (fun n=>(im (a n) (b n)).1) (im p1 q1) (fun n=>ae_of_all _ fun x=>?_) (ae_of_all _ fun x=>(a2 x).mul (b2 x))
 --> n : ℕ;  x : E  ⊢ ‖f n x * k n x‖ ≤ p x * q x
 exact norm_mul_le_of_le (p2 n x) (q2 n x)
lemma cut {V u g c:E→ℝ} (a:Dom V u) (hg:L2 g) (s:Sm c) (k:CS c) (c0:c 0=1) (A B:ℝ)
 (H:∀(t:ℝ) f,f=(fun x=>c (t•x)*u x)→Sm f→CS f→A*ip f f≤QQ w v V f+B*ip f g^2): A*ip u u≤QQ w v V u+B*ip u g^2 := by
 obtain ⟨t,-,tp,t0⟩:=exists_seq_strictAnti_tendsto' (zero_lt_one' ℝ)
 --> t : ℕ → ℝ;  tp : ∀ (n : ℕ), t n ∈ Ioo 0 1;  t0 : Tendsto t atTop (𝓝 0)
 let f n x:=c (t n•x)*u x
 have cs n:Sm fun x=>c (t n•x) := by fun_prop
 have ck n:CS fun x=>c (t n•x) := k.comp_smul (tp n).1.ne'
 have M {c h:E→ℝ} (s:Sm c) (k:CS c) (l:L2 h): App (fun n x=>c (t n•x)*h x) (fun x=>c 0*h x) := by
  obtain ⟨C,hC⟩:=k.exists_bound_of_continuous s.continuous
  --> C : ℝ;  hC : ∀ (x : E), ‖c x‖ ≤ C
  refine ⟨fun n=>l.mul' (p:=⊤) ((s.continuous.comp (continuous_const_smul _)).memLp_of_hasCompactSupport (k.comp_smul (tp n).1.ne')),⟨_,l.norm.const_mul C,fun n x=>norm_mul_le_of_le (hC _) le_rfl⟩,fun x=>((s.continuous.tendsto 0).comp (by simpa using t0.smul_const x)).mul_const _⟩
 have m:App f u := by simpa [c0] using M s k a.l
 have p:App (fun n x=>V x*f n x) (fun x=>V x*u x) := by simpa [c0,f,mul_left_comm] using M s k a.p
 have d z:App (fun n=>dd z (f n)) (dd z u) := by
  have e n:dd z (f n)=fun x=>c (t n•x)*dd z u x+t n*(dd z c (t n•x)*u x) := by
   ext x;rw [ddm (cs n) a.s,ddc (k:=fun x:E=>t n•x) s (by fun_prop) z x (t n•z) 0 (by intro r;module)];/-> x : E  ⊢ c (t n • x) * dd z u x + dd (t n • z) c (t n • x) * u x = … -/ simp [dd,mul_assoc]
  obtain ⟨a1,⟨p,p1,p2⟩,a2⟩:=M s k (a.d z)
  --> a1 : ∀ (n : ℕ), L2 ((fun n x => c (t n • x) * dd z u x) n)
  --> a2 : ∀ (x : E), Tendsto (fun x_1 => (fun n x => c (t n • x) * dd z u x) x_1 x) atTop (𝓝 ((fun x => c 0 * dd z u x) x))
  --> p : E → ℝ;  p1 : L2 p;  p2 : ∀ (n : ℕ) (x : E), |(fun n x => c (t n • x) * dd z u x) n x| ≤ p x
  obtain ⟨b,⟨q,q1,q2⟩,b2⟩:=M (smd s z) (k.fderiv_apply ℝ z) a.l
  --> b : ∀ (n : ℕ), L2 ((fun n x => dd z c (t n • x) * u x) n)
  --> b2 : ∀ (x : E), Tendsto (fun x_1 => (fun n x => dd z c (t n • x) * u x) x_1 x) atTop (𝓝 ((fun x => dd z c 0 * u x) x))
  --> q : E → ℝ;  q1 : L2 q;  q2 : ∀ (n : ℕ) (x : E), |(fun n x => dd z c (t n • x) * u x) n x| ≤ q x
  simp only [e]
  --> ⊢ App (fun n x => c (t n • x) * dd z u x + t n * (dd z c (t n • x) * u x)) (dd z u)
  refine ⟨fun n=>(a1 n).add ((b n).const_mul _),⟨_,p1.add q1,fun n x=>(abs_add_le _ _).trans (add_le_add (p2 n x) ?_)⟩,fun x=>by simpa [c0] using (a2 x).add (t0.mul (b2 x))⟩
  --> n : ℕ;  x : E  ⊢ |t n * (dd z c (t n • x) * u x)| ≤ q x
  rw [abs_mul,abs_of_pos (tp n).1];/-> ⊢ t n * |dd z c (t n • x) * u x| ≤ q x -/ exact (mul_le_of_le_one_left (abs_nonneg _) (tp n).2.le).trans (q2 n x)
 have D n:Dom V (f n) := ⟨(cs n).mul a.s,m.1 n,fun z=>(d z).1 n,p.1 n⟩
 have G:App (fun _=>g) g := ⟨fun _=>hg,⟨_,hg.norm,fun _ _=>le_rfl⟩,fun _=>tendsto_const_nhds⟩
 --> G : App (fun x => g) g
 rw [Qe w v a]
 --> ⊢ A * ip u u ≤ (∑ i, w i * ip (dd (v i) u) (dd (v i) u) + ip u fun x => V x * u x) + B * ip u g ^ 2
 refine le_of_tendsto_of_tendsto' ((m.ip m).const_mul A) (((tendsto_finset_sum _ fun i _=>((d _).ip (d _)).const_mul (w i)).add (m.ip p)).add (((m.ip G).pow 2).const_mul B)) fun n=>?_
 --> n : ℕ
 --> ⊢ A * ip (f n) (f n) ≤ (∑ c, w c * ip (dd (v c) (f n)) (dd (v c) (f n)) + ip (f n) fun x => V x * f n x) + B * ip (f n) g ^ 2
 rw [←Qe w v (D n)];/-> ⊢ A * ip (f n) (f n) ≤ QQ w v V (f n) + B * ip (f n) g ^ 2 -/ exact H (t n) _ rfl (D n).s (ck n).mul_right
lemma bump: ∃c:E→ℝ,Sm c∧CS c∧c 0=1 := by
 let b:ContDiffBump (0:E):=⟨1,2,by simp,by simp⟩
 exact ⟨b,b.contDiff,b.hasCompactSupport,b.one_of_mem_closedBall (by simp [b])⟩
def Gap (V g:E→ℝ) (A B:ℝ) := L2 g ∧ 0< ip g g ∧ LocallyIntegrable V ∧ ∀u,Sm u→CS u→A*ip u u≤QQ w v V u+B/ip g g*ip u g^2
lemma dec {V u:E→ℝ} (h:LocallyIntegrable V) (s:Sm u) (k:CS u): Integrable (de w v V u) := by
 have d z:L2 (dd z u):=(smd s z).continuous.memLp_of_hasCompactSupport (k.fderiv_apply ℝ z)
 refine (integrable_finset_sum _ fun i _=>(im (d _) (d _)).const_mul (w i)).add ?_
 --> ⊢ Integrable (fun x => u x * (V x * u x)) volume
 simpa [mul_left_comm] using h.integrable_smul_right_of_hasCompactSupport (s.continuous.mul s.continuous) k.mul_right
variable {w v}
lemma Gap.dom {V g u:E→ℝ} {A B} (h:Gap w v V g A B) (a:Dom V u) (o:ip u g=0): A*ip u u≤QQ w v V u := by
 obtain ⟨c,s,k,z⟩:=bump (E:=E)
 --> c : E → ℝ;  s : ContDiff ℝ (↑⊤) c;  k : CS c;  z : c 0 = 1
 simpa [o] using cut w v a h.1 s k z A _ fun _ f _=>h.2.2.2 f
lemma lt2 {f:E→ℝ} {g:F→ℝ} (a:L2 f) (b:L2 g): L2 fun x:E×F=>f x.1*g x.2 := by
 refine (memLp_two_iff_integrable_sq (a.1.comp_fst.mul b.1.comp_snd)).2 ?_
 --> ⊢ Integrable (fun x => ((fun z => f z.1) * fun z => g z.2) x ^ 2) (volume.prod volume)
 simp only [Pi.mul_apply,mul_pow];/-> ⊢ Integrable (fun x => f x.1 ^ 2 * g x.2 ^ 2) (volume.prod volume) -/ exact a.integrable_sq.mul_prod b.integrable_sq
lemma ipt (f h:E→ℝ) (g k:F→ℝ): ip (fun x:E×F=>f x.1*g x.2) (fun x=>h x.1*k x.2)=ip f h*ip g k := by
 unfold ip;rw [←integral_prod_mul];congr 1;ext x;/-> x : E × F  ⊢ (fun x => f x.1 * g x.2) x * (fun x => h x.1 * k x.2) x = f x.1 * h x.1 * (g x.2 * k x.2) -/ ring
lemma half {V g:E→ℝ} {A B} (h:Gap w v V g A B) {u:E×F→ℝ} (s:Sm u) (k:CS u): ∃n:F→ℝ,L2 n ∧ (∀f,L2 f→ip u (fun x=>g x.1*f x.2)=ip n f) ∧ A*ip u u≤QQ w (fun i=>(v i,0)) (fun x=>V x.1) u+B/ip g g*ip n n ∧ LocallyIntegrable (fun x:E×F=>V x.1) := by
 let n y:=ip (fun x=>u (x,y)) g
 have l:L2 u:=s.continuous.memLp_of_hasCompactSupport k
 have k1:=k.image continuous_fst
 --> k1 : IsCompact (Prod.fst '' tsupport u)
 have z x y (hx:x∉Prod.fst '' tsupport u):u (x,y)=0:=image_eq_zero_of_notMem_tsupport fun h=>hx ⟨_,h,rfl⟩
 have nk:CS n:=HasCompactSupport.intro (k.image continuous_snd) fun y hy=>by
  --> y : F;  hy : y ∉ Prod.snd '' tsupport u  ⊢ n y = 0
  have z x:u (x,y)=0:=image_eq_zero_of_notMem_tsupport fun h=>hy ⟨_,h,rfl⟩
  simp [n,ip,z]
 have uc:=s.continuous
 --> uc : Continuous[PseudoMetricSpace.toUniformSpace.toTopologicalSpace, _] u
 have nc:Continuous n := by
  obtain ⟨C,hC⟩:=k.exists_bound_of_continuous uc
  --> C : ℝ;  hC : ∀ (x : E × F), ‖u x‖ ≤ C
  refine continuous_of_dominated (fun y=>(by fun_prop:Continuous fun x=>u (x,y)).aestronglyMeasurable.mul h.1.1) (fun y=>ae_of_all _ fun x=>?_) ((((h.1.locallyIntegrable (by simp)).integrableOn_isCompact k1).integrable_indicator k1.measurableSet).norm.const_mul C) (ae_of_all _ fun x=>by fun_prop)
  --> y : F;  x : E  ⊢ ‖(fun x => u (x, y)) x * g x‖ ≤ C * ‖(Prod.fst '' tsupport u).indicator g x‖
  by_cases hx:x∈Prod.fst '' tsupport u
  --> hx : x ∈ Prod.fst '' tsupport u
  · rw [indicator_of_mem hx];/-> ⊢ ‖(fun x => u (x, y)) x * g x‖ ≤ C * ‖g x‖ -/ exact norm_mul_le_of_le (hC _) le_rfl
  --> hx : x ∉ Prod.fst '' tsupport u
  · rw [indicator_of_notMem hx];/-> ⊢ ‖(fun x => u (x, y)) x * g x‖ ≤ C * ‖0‖ -/ simp [z x y hx]
 have nl:L2 n:=nc.memLp_of_hasCompactSupport nk
 have lv:LocallyIntegrable (fun x:E×F=>V x.1) := by
  refine locallyIntegrable_iff.2 fun K c=>IntegrableOn.mono_set ?_ (subset_fst_image_prod_snd_image (s:=K))
  --> K : Set (E × F);  c : IsCompact K
  --> ⊢ IntegrableOn (fun x => V x.1) ((Prod.fst '' K) ×ˢ (Prod.snd '' K)) volume
  rw [IntegrableOn,Measure.volume_eq_prod,←Measure.prod_restrict]
  --> ⊢ Integrable (fun x => V x.1) ((volume.restrict (Prod.fst '' K)).prod (volume.restrict (Prod.snd '' K)))
  simpa using Integrable.mul_prod (h.2.2.1.integrableOn_isCompact (c.image continuous_fst)) ((locallyIntegrable_const (μ:=volume) (1:ℝ)).integrableOn_isCompact (c.image continuous_snd))
 refine ⟨n,nl,fun f hf=>?_,?_,lv⟩
 --> f : F → ℝ;  hf : L2 f  ⊢ (ip u fun x => g x.1 * f x.2) = ip n f
 · refine (integral_prod_symm _ (im l (lt2 h.1 hf))).trans ?_
   --> ⊢ ∫ (y : F) (x : E), u (x, y) * (g (x, y).1 * f (x, y).2) = ip n f
   simp only [ip,n,←mul_assoc,integral_mul_const]
 --> ⊢ A * ip u u ≤ QQ w (fun i => (v i, 0)) (fun x => V x.1) u + B / ip g g * ip n n
 have i:=dec w (fun i=>(v i,(0:F))) lv s k
 --> i : Integrable (de w (fun i => (v i, 0)) (fun x => V x.1) u) volume
 have j:=(im nl nl).const_mul (B/ip g g)
 --> j : Integrable (fun x => B / ip g g * (n x * n x)) volume
 rw [show ip u u=_ from integral_prod_symm _ (im l l),show QQ _ _ _ u=_ from integral_prod_symm _ i,ip.eq_1 n,←integral_const_mul,←integral_const_mul,←integral_add i.integral_prod_right j]
 --> ⊢ ∫ (a : F), A * ∫ (x : E), u (x, a) * u (x, a) ≤ ∫ (a : F), (∫ (x : E), de w (fun i => (v i, 0)) (fun x => V x.1) u (x, a)) + B / ip g g * (n a * n a)
 refine integral_mono ((im l l).integral_prod_right.const_mul A) (i.integral_prod_right.add j) fun y=>?_
 --> y : F
 --> ⊢ A * ∫ (x : E), u (x, y) * u (x, y) ≤ (∫ (x : E), de w (fun i => (v i, 0)) (fun x => V x.1) u (x, y)) + B / ip g g * (n y * n y)
 have e (z x:E):=ddc (k:=fun x:E=>(x,y)) s (by fun_prop) z x (z,0) 0 (by simp)
 --> e : ∀ (z x : E), dd z (fun x => u (x, y)) x = dd (z, 0) u (x, y)
 simpa only [QQ,de,e,sq,n,ip] using h.2.2.2 (fun x=>u (x,y)) (by fun_prop) (HasCompactSupport.intro k1 fun x=>z x y)
lemma Gap.prod {J:Type} [Fintype J] {w':J→ℝ} {v':J→F} {V g:E→ℝ} {W h:F→ℝ} {A A' B} (a:Gap w v V g A B) (b:Gap w' v' W h A' B) (p:0≤B): Gap (Sum.elim w w') (Sum.elim (fun i=>(v i,0)) (fun j=>(0,v' j))) (fun x:E×F=>V x.1+W x.2) (fun x=>g x.1*h x.2) (A+A'-B) B := by
 have lv:LocallyIntegrable (fun x:E×F=>V x.1):=(half a (u:=fun _:E×F=>0) contDiff_const HasCompactSupport.zero).choose_spec.2.2.2
 have lw:LocallyIntegrable (fun x:E×F=>W x.2) := by
  refine locallyIntegrable_iff.2 fun K c=>IntegrableOn.mono_set ?_ (subset_fst_image_prod_snd_image (s:=K))
  --> K : Set (E × F);  c : IsCompact K
  --> ⊢ IntegrableOn (fun x => W x.2) ((Prod.fst '' K) ×ˢ (Prod.snd '' K)) volume
  rw [IntegrableOn,Measure.volume_eq_prod,←Measure.prod_restrict]
  --> ⊢ Integrable (fun x => W x.2) ((volume.restrict (Prod.fst '' K)).prod (volume.restrict (Prod.snd '' K)))
  simpa using Integrable.mul_prod ((locallyIntegrable_const (μ:=volume) (1:ℝ)).integrableOn_isCompact (c.image continuous_fst)) (b.2.2.1.integrableOn_isCompact (c.image continuous_snd))
 have pg:=a.2.1;have ph:=b.2.1;have l3:=lt2 a.1 b.1
 --> pg : 0 < ip g g;  ph : 0 < ip h h;  l3 : L2 fun x => g x.1 * h x.2
 refine ⟨l3,by rw [ipt];positivity,lv.add lw,fun u s k=>?_⟩
 --> u : E × F → ℝ;  s : ContDiff ℝ (↑⊤) u;  k : CS u
 --> ⊢ (A + A' - B) * ip u u ≤ QQ (Sum.elim w w') … (fun x => V x.1 + W x.2) u + (B / ip (fun x => g x.1 * h x.2) fun x => g x.1 * h x.2) * (ip u fun x => g x.1 * h x.2) ^ 2
 obtain ⟨n,nl,n1,n2,-⟩:=half a s k
 --> n : F → ℝ;  nl : L2 n;  n1 : ∀ (f : F → ℝ), L2 f → (ip u fun x => g x.1 * f x.2) = ip n f
 --> n2 : A * ip u u ≤ QQ w (fun i => (v i, 0)) (fun x => V x.1) u + B / ip g g * ip n n
 obtain ⟨m,ml,m1,m2,-⟩:=half b (u:=fun x:F×E=>u (x.2,x.1)) (by fun_prop) (k.comp_homeomorph (Homeomorph.prodComm F E))
 --> m : E → ℝ;  ml : L2 m
 --> m1 : ∀ (f : E → ℝ), L2 f → (ip (fun x => u (x.2, x.1)) fun x => h x.1 * f x.2) = ip m f
 --> m2 : (A' * ip (fun x => u (x.2, x.1)) fun x => u (x.2, x.1)) ≤ (QQ w' (fun i => (v' i, 0)) (fun x => W x.1) fun x => u (x.2, x.1)) + B / ip h h * ip m m
 have sw (f:E×F→ℝ) (g:F×E→ℝ) (h:∀x y,g (y,x)=f (x,y)): ∫x,g x=∫x,f x := (integral_congr_ae (ae_of_all _ fun x:F×E=>h x.2 x.1)).trans (integral_prod_swap f)
 have m3 f (l:L2 f):ip u (fun x=>f x.1*h x.2)=ip m f := by
  rw [←m1 f l];symm;apply sw;intro x y;/-> x : E;  y : F  ⊢ (fun x => u (x.2, x.1)) (y, x) * (fun x => h x.1 * f x.2) (y, x) = u (x, y) * (fun x => f x.1 * h x.2) (x, y) -/ ring
 have e (z:F) x:=ddc (k:=fun x:F×E=>(x.2,x.1)) s (by fun_prop) (z,0) x (0,z) 0 (by simp)
 --> e : ∀ (z : F) (x : F × E), dd (z, 0) (fun x => u (x.2, x.1)) x = dd (0, z) u (x.2, x.1)
 rw [ip,sw (fun x=>u x*u x) _ (by simp),QQ,sw (de w' (fun j=>(0,v' j)) (fun x=>W x.2) u) _ (by simp [de,e]),←ip] at m2
 --> m2 : A' * ip u u ≤ (∫ (x : E × F), de w' (fun j => (0, v' j)) (fun x => W x.2) u x) + B / ip h h * ip m m
 have q:QQ (Sum.elim w w') (Sum.elim (fun i=>(v i,0)) (fun j=>(0,v' j))) (fun x:E×F=>V x.1+W x.2) u=_ := Eq.trans (by unfold QQ;congr 1;ext x;simp [de];ring) (integral_add (dec w (fun i=>(v i,0)) lv s k) (dec w' (fun j=>(0,v' j)) lw s k))
 --> q : QQ (Sum.elim w w') (Sum.elim (fun i => (v i, 0)) fun j => (0, v' j)) (fun x => V x.1 + W x.2) u = (∫ (a : E × F), de w (fun i => (v i, 0)) (fun x => V x.1) u a) + ∫ (a : E × F), de w' (fun j => (0, v' j)) (fun x => W x.2) u a
 have l:L2 u:=s.continuous.memLp_of_hasCompactSupport k
 have l1:=lt2 a.1 nl;have l2:=lt2 ml b.1
 --> l1 : L2 fun x => g x.1 * n x.2;  l2 : L2 fun x => m x.1 * h x.2
 have c1:=(n1 h b.1).symm;have c2:=(m3 g a.1).symm
 --> c1 : ip n h = ip u fun x => g x.1 * h x.2;  c2 : ip m g = ip u fun x => g x.1 * h x.2
 rw [q,ipt]
 --> ⊢ (A + A' - B) * ip u u ≤ ((∫ (a : E × F), de w (fun i => (v i, 0)) (fun x => V x.1) u a) + ∫ (a : E × F), de w' (fun j => (0, v' j)) (fun x => W x.2) u a) + B / (ip g g * ip h h) * (ip u fun x => g x.1 * h x.2) ^ 2
 generalize hc:ip u (fun x=>g x.1*h x.2)=c at *
 --> c : ℝ;  hc : (ip u fun x => g x.1 * h x.2) = c;  c1 : ip n h = c;  c2 : ip m g = c
 --> ⊢ (A + A' - B) * ip u u ≤ … + B / (ip g g * ip h h) * c ^ 2
 have z:=(ipn _).trans_eq (ips (ls l l1 (1/ip g g)) (ls l2 l3 (c/ip g g)) (1/ip h h))
 --> z : 0 ≤ ((ip (fun x => u x - 1 / ip g g * (g x.1 * n x.2)) fun x => u x - 1 / ip g g * (g x.1 * n x.2)) - 2 * (1 / ip h h) * ip (fun x => u x - 1 / ip g g * (g x.1 * n x.2)) fun x => m x.1 * h x.2 - c / ip g g * (g x.1 * h x.2)) + (1 / ip h h) ^ 2 * ip (fun x => m x.1 * h x.2 - c / ip g g * (g x.1 * h x.2)) fun x => m x.1 * h x.2 - c / ip g g * (g x.1 * h x.2)
 rw [ips l l1,ips l2 l3,ipl l l1 (ls l2 l3 _),ipr l2 l3 l,ipr l2 l3 l1] at z
 simp only [ipt,n1 n nl,m3 m ml,hc,ipc g m,c1,c2] at z
 --> z : 0 ≤ ip u u - 2 * (1 / ip g g) * ip n n + (1 / ip g g) ^ 2 * (ip g g * ip n n) - 2 * (1 / ip h h) * (ip m m - c / ip g g * c - 1 / ip g g * (c * c - c / ip g g * (ip g g * c))) + (1 / ip h h) ^ 2 * (ip m m * ip h h - 2 * (c / ip g g) * (c * ip h h) + (c / ip g g) ^ 2 * (ip g g * ip h h))
 have z2:0≤ ip u u-ip n n/ip g g-ip m m/ip h h+c^2/(ip g g*ip h h) := z.trans_eq (by field_simp;/-> ⊢ (ip u u * ip g g - 2 * ip n n + ip n n) * ip h h - 2 * (ip g g * ip m m - c ^ 2 - c ^ 2 * (1 - 1)) + (ip g g * ip m m - 2 * c ^ 2 + c ^ 2) = ip h h * (ip u u * ip g g - ip n n) - ip g g * ip m m + c ^ 2 -/ ring)
 unfold QQ at n2
 --> n2 : A * ip u u ≤ (∫ (x : E × F), de w (fun i => (v i, 0)) (fun x => V x.1) u x) + B / ip g g * ip n n
 linear_combination n2+m2+mul_nonneg p z2
notation "TG" => Function.HasTemperateGrowth
lemma tgd {p:E→ℝ} (h:TG p) (v:E): TG (dd v p) := by
 have k:TG (fderiv ℝ p):=⟨h.1.fderiv_right (by simp),fun n=>by simpa only [norm_iteratedFDeriv_fderiv] using h.2 (n+1)⟩
 exact (ContinuousLinearMap.apply ℝ ℝ v).hasTemperateGrowth.comp k
@[fun_prop] lemma tg1:TG (fun x:E×F=>x.1):=(ContinuousLinearMap.fst ℝ E F).hasTemperateGrowth
@[fun_prop] lemma tg2:TG (fun x:E×F=>x.2):=(ContinuousLinearMap.snd ℝ E F).hasTemperateGrowth
def Co (q:E→ℝ):=TG q∧∃e>0,∀x,e*‖x‖^2≤q x
def ga (q:E→ℝ) (x:E):=exp (-q x)
lemma Co.l {q p:E→ℝ} (h:Co q) (t:TG p): L2 fun x=>p x*ga q x := by
 obtain ⟨s,e,ep,h⟩:=h
 --> s : TG q;  e : ℝ;  ep : e > 0;  h : ∀ (x : E), e * ‖x‖ ^ 2 ≤ q x
 have c:Continuous fun x=>p x*ga q x:=t.1.continuous.mul s.1.continuous.neg.rexp
 obtain ⟨k,C,b⟩:=t.2 0
 --> k : ℕ;  C : ℝ;  b : ∀ (x : E), ‖iteratedFDeriv ℝ 0 p x‖ ≤ C * (1 + ‖x‖) ^ k
 simp only [norm_iteratedFDeriv_zero] at b
 --> b : ∀ (x : E), ‖p x‖ ≤ C * (1 + ‖x‖) ^ k
 obtain ⟨r,hr⟩:=exists_nat_gt (Module.finrank ℝ E:ℝ)
 --> r : ℕ;  hr : ↑(Module.finrank ℝ E) < ↑r
 let n:ℝ:=2*k+r
 refine (memLp_two_iff_integrable_sq c.aestronglyMeasurable).2 (((integrable_one_add_norm hr).const_mul (C^2*exp (n^2/e))).mono' (c.pow 2).aestronglyMeasurable (ae_of_all _ fun x=>?_))
 --> x : E  ⊢ ‖(p x * ga q x) ^ 2‖ ≤ C ^ 2 * rexp (n ^ 2 / e) * (1 + ‖x‖) ^ (-↑r)
 have o:0<1+‖x‖:=by positivity
 calc _ = (‖p x‖*exp (-q x))^2 := by simp [ga]
  _ ≤ (C*(1+‖x‖)^k*exp (-q x))^2 := by gcongr;/-> ⊢ ‖p x‖ ≤ C * (1 + ‖x‖) ^ k -/ exact b x
  _ ≤ _ := by
   rw [←rpow_natCast _ k]
   --> ⊢ (C * (1 + ‖x‖) ^ ↑k * rexp (-q x)) ^ 2 ≤ C ^ 2 * rexp (n ^ 2 / e) * (1 + ‖x‖) ^ (-↑r)
   simp only [rpow_def_of_pos o,mul_assoc,←exp_add,mul_pow,←exp_nat_mul]
   --> ⊢ C ^ 2 * rexp (↑2 * (log (1 + ‖x‖) * ↑k + -q x)) ≤ C ^ 2 * rexp (n ^ 2 / e + log (1 + ‖x‖) * -↑r)
   gcongr
   --> ⊢ ↑2 * (log (1 + ‖x‖) * ↑k + -q x) ≤ n ^ 2 / e + log (1 + ‖x‖) * -↑r
   have a:=mul_le_mul_of_nonneg_left (log_le_sub_one_of_pos o) (by positivity:0≤n)
   --> a : n * log (1 + ‖x‖) ≤ n * (1 + ‖x‖ - 1)
   have:n*‖x‖-2*e*‖x‖^2≤n^2/e:=by rw [le_div_iff₀ ep];/-> ⊢ (n * ‖x‖ - 2 * e * ‖x‖ ^ 2) * e ≤ n ^ 2 -/ nlinarith [sq_nonneg (n-e*‖x‖),sq_nonneg n,sq_nonneg (e*‖x‖)]
   simp only [n] at *;push_cast;/-> a : (2 * ↑k + ↑r) * log (1 + ‖x‖) ≤ (2 * ↑k + ↑r) * (1 + ‖x‖ - 1);  this : (2 * ↑k + ↑r) * ‖x‖ - 2 * e * ‖x‖ ^ 2 ≤ (2 * ↑k + ↑r) ^ 2 / e  ⊢ 2 * (log (1 + ‖x‖) * ↑k + -q x) ≤ (2 * ↑k + ↑r) ^ 2 / e + log (1 + ‖x‖) * -↑r -/ linarith [h x]
lemma dga {q:E→ℝ} (h:Sm q) (v:E): dd v (ga q)=fun x=> -dd v q x*ga q x := by
 ext x;unfold dd ga;rw [(df h x).hasFDerivAt.fun_neg.exp.fderiv];/-> x : E  ⊢ (rexp (-q x) • -fderiv ℝ q x) v = -(fderiv ℝ q x) v * rexp (-q x) -/ simp [mul_comm]
lemma dga2 {q:E→ℝ} (h:Sm q) (v:E): dd v (dd v (ga q))=fun x=>(dd v q x^2-dd v (dd v q) x)*ga q x := by
 ext x;rw [dga h,ddm (g:=ga q) (smd h v).neg h.neg.exp,dga h,dd.eq_1 v (fun x=> -dd v q x),fderiv_fun_neg,dd.eq_1 v (dd v q)];simp;/-> x : E  ⊢ dd v q x * (dd v q x * ga q x) + -((fderiv ℝ (dd v q) x) v * ga q x) = (dd v q x ^ 2 - (fderiv ℝ (dd v q) x) v) * ga q x -/ ring
lemma Co.d {q V:E→ℝ} (h:Co q) (p:L2 fun x=>V x*ga q x): D2 V (ga q) :=
 ⟨⟨h.1.1.neg.exp,by simpa using h.l (p:=fun _=>1) (by fun_prop),fun v=>by rw [dga h.1.1];exact h.l (tgd h.1 v).neg,p⟩,fun v=>by rw [dga2 h.1.1];/-> ⊢ L2 fun x => (dd v q x ^ 2 - dd v (dd v q) x) * ga q x -/ exact h.l (((tgd h.1 v).pow 2).sub (tgd (tgd h.1 v) v))⟩
lemma ddq {q:E→ℝ} (h:Sm q) (v x:E) (a b:ℝ) (e:∀t:ℝ,q (x+t•v)=q x+t*a+t^2*b): dd v q x=a := by
 simpa [dd] using ddc (f:=fun x:ℝ=>x) contDiff_id h v x a b e
lemma gaq {q:E→ℝ} (h:Sm q) (e:∀v x (t:ℝ),q (x+t•v)=q x+t*(q (x+v)-q x-q v)+t^2*q v) (v x:E): dd v (dd v (ga q)) x=((q (x+v)-q x-q v)^2-2*q v)*ga q x := by
 rw [dga2 h,funext fun x=>ddq h v x _ _ (e v x)]
 --> ⊢ (fun x => ((fun x => q (x + v) - q x - q v) x ^ 2 - dd v (fun x => q (x + v) - q x - q v) x) * ga q x) x = …
 beta_reduce
 --> ⊢ ((q (x + v) - q x - q v) ^ 2 - …) * ga q x = …
 rw [ddq (by fun_prop) v x (2*q v) 0]
 --> ⊢ ∀ (t : ℝ), q (x + t • v + v) - q (x + t • v) - q v = q (x + v) - q x - q v + t * (2 * q v) + t ^ 2 * 0
 intro t;rw [show x+t•v+v=x+(t+1)•v by module,e,e];/-> t : ℝ  ⊢ q x + (t + 1) * (q (x + v) - q x - q v) + (t + 1) ^ 2 * q v - (q x + t * (q (x + v) - q x - q v) + t ^ 2 * q v) - q v = … -/ ring
lemma gap0 {q:E→ℝ} (h:L2 (ga q)):0< ip (ga q) (ga q) := by
 have:=im h h
 --> this : Integrable (fun x => ga q x * ga q x) volume
 simp only [ip,ga,←exp_add] at *;/-> this : Integrable (fun x => rexp (-q x + -q x)) volume  ⊢ 0 < ∫ (x : E), rexp (-q x + -q x) -/ exact integral_exp_pos this
def Gap2 (w:I→ℝ) (v:I→E) (V g:E→ℝ) (A:ℝ) := L2 g ∧ 0< ip g g ∧ LocallyIntegrable V ∧ ∀u,Sm u→CS u→A*ip u u+ip u (fun x=>u (-x))≤QQ w v V u+4/ip g g*ip u g^2
lemma mp1:MeasurePreserving (fun x:E×F=>(-x.1,x.2)):=(Measure.measurePreserving_neg volume).prod (.id volume)
lemma mp2:MeasurePreserving (fun x:E×F=>(x.1,-x.2)):=(MeasurePreserving.id volume).prod (Measure.measurePreserving_neg volume)
lemma odd1 {r:E→E} (m:MeasurePreserving r) {u:E→ℝ} (l:L2 u): let o:=fun x=>u x-1*u (r x); L2 o∧ip o o=2*ip u u-2*ip u (fun x=>u (r x))∧ip o o≤4*ip u u:=by
 have k:L2 fun x=>u (r x):=l.comp_measurePreserving m
 have e:ip (fun x=>u (r x)) (fun x=>u (r x))=ip u u:=by
  have:=integral_map m.aemeasurable (f:=fun x=>u x*u x) (by rw [m.map_eq];/-> ⊢ AEStronglyMeasurable (fun x => u x * u x) volume -/ exact (im l l).1)
  --> this : ∫ (y : E), u y * u y ∂Measure.map r volume = ∫ (x : E), u (r x) * u (r x)
  rw [m.map_eq] at this;/-> this : ∫ (y : E), u y * u y = ∫ (x : E), u (r x) * u (r x) -/ exact this.symm
 have a:=ips l k 1;have b:=(ipn _).trans_eq (ips l k (-1))
 --> a : (ip (fun x => u x - 1 * u (r x)) fun x => u x - 1 * u (r x)) = (ip u u - 2 * 1 * ip u fun x => u (r x)) + 1 ^ 2 * ip (fun x => u (r x)) fun x => u (r x)
 --> b : 0 ≤ (ip u u - 2 * -1 * ip u fun x => u (r x)) + (-1) ^ 2 * ip (fun x => u (r x)) fun x => u (r x)
 dsimp only;/-> ⊢ (L2 fun x => u x - 1 * u (r x)) ∧ ((ip (fun x => u x - 1 * u (r x)) fun x => u x - 1 * u (r x)) = …) ∧ (ip (fun x => u x - 1 * u (r x)) fun x => u x - 1 * u (r x)) ≤ 4 * ip u u -/ exact ⟨ls l k 1,by linarith,by linarith⟩
lemma odd2 {u f:E×F→ℝ} (l:L2 u) (k:L2 f) (e:∀x:E×F,f x-1*f (-x.1,x.2)-1*(f (x.1,-x.2)-1*f (-x.1,-x.2))=u x-1*u (-x.1,x.2)-1*(u (x.1,-x.2)-1*u (-x.1,-x.2))):(ip u u-ip u (fun x=>u (-x.1,x.2))-ip u (fun x=>u (x.1,-x.2))+ip u (fun x=>u (-x)))/4≤ ip f f:=by
 obtain ⟨a,a1,-⟩:=odd1 mp1 l
 --> a : L2 fun x => u x - 1 * u (-x.1, x.2)
 --> a1 : (ip (fun x => u x - 1 * u (-x.1, x.2)) fun x => u x - 1 * u (-x.1, x.2)) = 2 * ip u u - 2 * ip u fun x => u (-x.1, x.2)
 obtain ⟨b,-,b1⟩:=odd1 mp1 k
 --> b : L2 fun x => f x - 1 * f (-x.1, x.2)
 --> b1 : (ip (fun x => f x - 1 * f (-x.1, x.2)) fun x => f x - 1 * f (-x.1, x.2)) ≤ 4 * ip f f
 have a2:=(odd1 mp2 a).2.1;have b2:=(odd1 mp2 b).2.2
 --> a2 : (ip (fun x => u x - 1 * u (-x.1, x.2) - 1 * (u (x.1, -x.2) - 1 * u (-(x.1, -x.2).1, (x.1, -x.2).2))) fun x => u x - 1 * u (-x.1, x.2) - 1 * (u (x.1, -x.2) - 1 * u (-(x.1, -x.2).1, (x.1, -x.2).2))) = (2 * ip (fun x => u x - 1 * u (-x.1, x.2)) fun x => u x - 1 * u (-x.1, x.2)) - 2 * ip (fun x => u x - 1 * u (-x.1, x.2)) fun x => u (x.1, -x.2) - 1 * u (-(x.1, -x.2).1, (x.1, -x.2).2)
 --> b2 : (ip (fun x => f x - 1 * f (-x.1, x.2) - 1 * (f (x.1, -x.2) - 1 * f (-(x.1, -x.2).1, (x.1, -x.2).2))) fun x => f x - 1 * f (-x.1, x.2) - 1 * (f (x.1, -x.2) - 1 * f (-(x.1, -x.2).1, (x.1, -x.2).2))) ≤ 4 * ip (fun x => f x - 1 * f (-x.1, x.2)) fun x => f x - 1 * f (-x.1, x.2)
 simp only [e] at a2 b2
 --> a2 : (ip (fun x => u x - 1 * u (-x.1, x.2) - 1 * (u (x.1, -x.2) - 1 * u (-x.1, -x.2))) fun x => u x - 1 * u (-x.1, x.2) - 1 * (u (x.1, -x.2) - 1 * u (-x.1, -x.2))) = … - 2 * ip (fun x => u x - 1 * u (-x.1, x.2)) fun x => u (x.1, -x.2) - 1 * u (-x.1, -x.2)
 --> b2 : (ip (fun x => u x - 1 * u (-x.1, x.2) - 1 * (u (x.1, -x.2) - 1 * u (-x.1, -x.2))) fun x => u x - 1 * u (-x.1, x.2) - 1 * (u (x.1, -x.2) - 1 * u (-x.1, -x.2))) ≤ …
 have l1:L2 fun x:E×F=>u (-x.1,x.2):=l.comp_measurePreserving mp1
 have l2:L2 fun x:E×F=>u (x.1,-x.2):=l.comp_measurePreserving mp2
 have l3:L2 fun x:E×F=>u (-x.1,-x.2):=l1.comp_measurePreserving mp2
 have c (g:E×F→ℝ):ip (fun x=>u (-x.1,x.2)) g=ip u (fun x=>g (-x.1,x.2)):=by
  simpa [ip] using mp1.integral_comp ((Homeomorph.neg E).prodCongr (.refl F)).measurableEmbedding (fun x=>u x*g (-x.1,x.2))
 rw [a2,a1,ipl l l1 (ls l2 l3 1),ipr l2 l3 l,ipr l2 l3 l1] at b2
 --> b2 : 2 * (2 * ip u u - 2 * ip u fun x => u (-x.1, x.2)) - 2 * (((ip u fun x => u (x.1, -x.2)) - 1 * ip u fun x => u (-x.1, -x.2)) - 1 * ((ip (fun x => u (-x.1, x.2)) fun x => u (x.1, -x.2)) - 1 * ip (fun x => u (-x.1, x.2)) fun x => u (-x.1, -x.2))) ≤ …
 simp only [c,neg_neg] at b2
 --> b2 : … - 2 * (… - 1 * ((ip u fun x => u (-x.1, -x.2)) - 1 * ip u fun x => u (x.1, -x.2))) ≤ …
 change (_+ip u (fun x=>u (-x.1,-x.2)))/4≤_
 --> ⊢ (… + ip u fun x => u (-x.1, -x.2)) / 4 ≤ ip f f
 linarith
lemma half2 {V g:E→ℝ} {A} (h:Gap2 w v V g A) {u:E×F→ℝ} (s:Sm u) (k:CS u): ∃n:F→ℝ,L2 n ∧ (∀f,L2 f→ip u (fun x=>g x.1*f x.2)=ip n f) ∧ A*ip u u+ip u (fun x=>u (-x.1,x.2))≤QQ w (fun i=>(v i,0)) (fun x=>V x.1) u+4/ip g g*ip n n ∧ LocallyIntegrable (fun x:E×F=>V x.1) := by
 let n y:=ip (fun x=>u (x,y)) g
 have l:L2 u:=s.continuous.memLp_of_hasCompactSupport k
 have k1:=k.image continuous_fst
 --> k1 : IsCompact (Prod.fst '' tsupport u)
 have z x y (hx:x∉Prod.fst '' tsupport u):u (x,y)=0:=image_eq_zero_of_notMem_tsupport fun h=>hx ⟨_,h,rfl⟩
 have nk:CS n:=HasCompactSupport.intro (k.image continuous_snd) fun y hy=>by
  --> y : F;  hy : y ∉ Prod.snd '' tsupport u  ⊢ n y = 0
  have z x:u (x,y)=0:=image_eq_zero_of_notMem_tsupport fun h=>hy ⟨_,h,rfl⟩
  simp [n,ip,z]
 have uc:=s.continuous
 --> uc : Continuous[PseudoMetricSpace.toUniformSpace.toTopologicalSpace, _] u
 have nc:Continuous n := by
  obtain ⟨C,hC⟩:=k.exists_bound_of_continuous uc
  --> C : ℝ;  hC : ∀ (x : E × F), ‖u x‖ ≤ C
  refine continuous_of_dominated (fun y=>(by fun_prop:Continuous fun x=>u (x,y)).aestronglyMeasurable.mul h.1.1) (fun y=>ae_of_all _ fun x=>?_) ((((h.1.locallyIntegrable (by simp)).integrableOn_isCompact k1).integrable_indicator k1.measurableSet).norm.const_mul C) (ae_of_all _ fun x=>by fun_prop)
  --> y : F;  x : E  ⊢ ‖(fun x => u (x, y)) x * g x‖ ≤ C * ‖(Prod.fst '' tsupport u).indicator g x‖
  by_cases hx:x∈Prod.fst '' tsupport u
  --> hx : x ∈ Prod.fst '' tsupport u
  · rw [indicator_of_mem hx];exact norm_mul_le_of_le (hC _) le_rfl
  --> hx : x ∉ Prod.fst '' tsupport u
  · rw [indicator_of_notMem hx];simp [z x y hx]
 have nl:L2 n:=nc.memLp_of_hasCompactSupport nk
 have lv:LocallyIntegrable (fun x:E×F=>V x.1) := by
  refine locallyIntegrable_iff.2 fun K c=>IntegrableOn.mono_set ?_ (subset_fst_image_prod_snd_image (s:=K))
  --> K : Set (E × F);  c : IsCompact K
  --> ⊢ IntegrableOn (fun x => V x.1) ((Prod.fst '' K) ×ˢ (Prod.snd '' K)) volume
  rw [IntegrableOn,Measure.volume_eq_prod,←Measure.prod_restrict]
  --> ⊢ Integrable (fun x => V x.1) ((volume.restrict (Prod.fst '' K)).prod (volume.restrict (Prod.snd '' K)))
  simpa using Integrable.mul_prod (h.2.2.1.integrableOn_isCompact (c.image continuous_fst)) ((locallyIntegrable_const (μ:=volume) (1:ℝ)).integrableOn_isCompact (c.image continuous_snd))
 refine ⟨n,nl,fun f hf=>?_,?_,lv⟩
 --> f : F → ℝ;  hf : L2 f  ⊢ (ip u fun x => g x.1 * f x.2) = ip n f
 · refine (integral_prod_symm _ (im l (lt2 h.1 hf))).trans ?_
   --> ⊢ ∫ (y : F) (x : E), u (x, y) * (g (x, y).1 * f (x, y).2) = ip n f
   simp only [ip,n,←mul_assoc,integral_mul_const]
 --> ⊢ (A * ip u u + ip u fun x => u (-x.1, x.2)) ≤ QQ w (fun i => (v i, 0)) (fun x => V x.1) u + 4 / ip g g * ip n n
 have i:=dec w (fun i=>(v i,(0:F))) lv s k
 --> i : Integrable (de w (fun i => (v i, 0)) (fun x => V x.1) u) volume
 have j:=(im nl nl).const_mul (4/ip g g)
 --> j : Integrable (fun x => 4 / ip g g * (n x * n x)) volume
 have lr:L2 fun x:E×F=>u (-x.1,x.2):=l.comp_measurePreserving mp1
 rw [show ip u (fun x=>u (-x.1,x.2))=_ from integral_prod_symm _ (im l lr),show ip u u=_ from integral_prod_symm _ (im l l),show QQ _ _ _ u=_ from integral_prod_symm _ i,ip.eq_1 n,←integral_const_mul,←integral_const_mul,←integral_add i.integral_prod_right j,←integral_add ((im l l).integral_prod_right.const_mul A) (im l lr).integral_prod_right]
 --> ⊢ ∫ (a : F), (A * ∫ (x : E), u (x, a) * u (x, a)) + ∫ (x : E), u (x, a) * u (-(x, a).1, (x, a).2) ≤ ∫ (a : F), (∫ (x : E), de w (fun i => (v i, 0)) (fun x => V x.1) u (x, a)) + 4 / ip g g * (n a * n a)
 refine integral_mono (((im l l).integral_prod_right.const_mul A).add (im l lr).integral_prod_right) (i.integral_prod_right.add j) fun y=>?_
 --> y : F
 --> ⊢ (A * ∫ (x : E), u (x, y) * u (x, y)) + ∫ (x : E), u (x, y) * u (-(x, y).1, (x, y).2) ≤ (∫ (x : E), de w (fun i => (v i, 0)) (fun x => V x.1) u (x, y)) + 4 / ip g g * (n y * n y)
 have e (z x:E):=ddc (k:=fun x:E=>(x,y)) s (by fun_prop) z x (z,0) 0 (by simp)
 --> e : ∀ (z x : E), dd z (fun x => u (x, y)) x = dd (z, 0) u (x, y)
 simpa only [QQ,de,e,sq,n,ip] using h.2.2.2 (fun x=>u (x,y)) (by fun_prop) (HasCompactSupport.intro k1 fun x=>z x y)
lemma Gap2.prod {J:Type} [Fintype J] {w':J→ℝ} {v':J→F} {V g:E→ℝ} {W h:F→ℝ} {A A'} (a:Gap2 w v V g A) (b:Gap2 w' v' W h A') (eg:∀x,g (-x)=g x) (eh:∀x,h (-x)=h x): Gap2 (Sum.elim w w') (Sum.elim (fun i=>(v i,0)) (fun j=>(0,v' j))) (fun x:E×F=>V x.1+W x.2) (fun x=>g x.1*h x.2) (A+A'-3) := by
 have lv:LocallyIntegrable (fun x:E×F=>V x.1):=(half2 a (u:=fun _:E×F=>0) contDiff_const HasCompactSupport.zero).choose_spec.2.2.2
 have lw:LocallyIntegrable (fun x:E×F=>W x.2) := by
  refine locallyIntegrable_iff.2 fun K c=>IntegrableOn.mono_set ?_ (subset_fst_image_prod_snd_image (s:=K))
  --> K : Set (E × F);  c : IsCompact K
  --> ⊢ IntegrableOn (fun x => W x.2) ((Prod.fst '' K) ×ˢ (Prod.snd '' K)) volume
  rw [IntegrableOn,Measure.volume_eq_prod,←Measure.prod_restrict]
  --> ⊢ Integrable (fun x => W x.2) ((volume.restrict (Prod.fst '' K)).prod (volume.restrict (Prod.snd '' K)))
  simpa using Integrable.mul_prod ((locallyIntegrable_const (μ:=volume) (1:ℝ)).integrableOn_isCompact (c.image continuous_fst)) (b.2.2.1.integrableOn_isCompact (c.image continuous_snd))
 have pg:=a.2.1;have ph:=b.2.1;have l3:=lt2 a.1 b.1
 --> pg : 0 < ip g g;  ph : 0 < ip h h;  l3 : L2 fun x => g x.1 * h x.2
 refine ⟨l3,by rw [ipt];positivity,lv.add lw,fun u s k=>?_⟩
 --> u : E × F → ℝ;  s : ContDiff ℝ (↑⊤) u;  k : CS u
 --> ⊢ ((A + A' - 3) * ip u u + ip u fun x => u (-x)) ≤ QQ (Sum.elim w w') … (fun x => V x.1 + W x.2) u + (4 / ip (fun x => g x.1 * h x.2) fun x => g x.1 * h x.2) * (ip u fun x => g x.1 * h x.2) ^ 2
 obtain ⟨n,nl,n1,n2,-⟩:=half2 a s k
 --> n : F → ℝ;  nl : L2 n;  n1 : ∀ (f : F → ℝ), L2 f → (ip u fun x => g x.1 * f x.2) = ip n f
 --> n2 : (A * ip u u + ip u fun x => u (-x.1, x.2)) ≤ QQ w (fun i => (v i, 0)) (fun x => V x.1) u + 4 / ip g g * ip n n
 obtain ⟨m,ml,m1,m2,-⟩:=half2 b (u:=fun x:F×E=>u (x.2,x.1)) (by fun_prop) (k.comp_homeomorph (Homeomorph.prodComm F E))
 --> m : E → ℝ;  ml : L2 m
 --> m1 : ∀ (f : E → ℝ), L2 f → (ip (fun x => u (x.2, x.1)) fun x => h x.1 * f x.2) = ip m f
 --> m2 : ((A' * ip (fun x => u (x.2, x.1)) fun x => u (x.2, x.1)) + ip (fun x => u (x.2, x.1)) fun x => u ((-x.1, x.2).2, (-x.1, x.2).1)) ≤ (QQ w' (fun i => (v' i, 0)) (fun x => W x.1) fun x => u (x.2, x.1)) + 4 / ip h h * ip m m
 have sw (f:E×F→ℝ) (g:F×E→ℝ) (h:∀x y,g (y,x)=f (x,y)): ∫x,g x=∫x,f x := (integral_congr_ae (ae_of_all _ fun x:F×E=>h x.2 x.1)).trans (integral_prod_swap f)
 have m3 f (l:L2 f):ip u (fun x=>f x.1*h x.2)=ip m f := by
  rw [←m1 f l];symm;apply sw;intro x y;ring
 have e (z:F) x:=ddc (k:=fun x:F×E=>(x.2,x.1)) s (by fun_prop) (z,0) x (0,z) 0 (by simp)
 --> e : ∀ (z : F) (x : F × E), dd (z, 0) (fun x => u (x.2, x.1)) x = dd (0, z) u (x.2, x.1)
 rw [ip,sw (fun x=>u x*u x) _ (by simp),QQ,sw (de w' (fun j=>(0,v' j)) (fun x=>W x.2) u) _ (by simp [de,e]),←ip] at m2
 --> m2 : (A' * ip u u + …) ≤ (∫ (x : E × F), de w' (fun j => (0, v' j)) (fun x => W x.2) u x) + 4 / ip h h * ip m m
 rw [show ip (fun x:F×E=>u (x.2,x.1)) _=ip u (fun x=>u (x.1,-x.2)) from sw _ (fun x=>u (x.2,x.1)*u (x.2,-x.1)) (by simp)] at m2
 --> m2 : (A' * ip u u + ip u fun x => u (x.1, -x.2)) ≤ …
 have q:QQ (Sum.elim w w') (Sum.elim (fun i=>(v i,0)) (fun j=>(0,v' j))) (fun x:E×F=>V x.1+W x.2) u=_ := Eq.trans (by unfold QQ;congr 1;ext x;simp [de];ring) (integral_add (dec w (fun i=>(v i,0)) lv s k) (dec w' (fun j=>(0,v' j)) lw s k))
 --> q : QQ (Sum.elim w w') (Sum.elim (fun i => (v i, 0)) fun j => (0, v' j)) (fun x => V x.1 + W x.2) u = (∫ (a : E × F), de w (fun i => (v i, 0)) (fun x => V x.1) u a) + ∫ (a : E × F), de w' (fun j => (0, v' j)) (fun x => W x.2) u a
 have l:L2 u:=s.continuous.memLp_of_hasCompactSupport k
 have l1:=lt2 a.1 nl;have l2:=lt2 ml b.1
 --> l1 : L2 fun x => g x.1 * n x.2;  l2 : L2 fun x => m x.1 * h x.2
 have c1:=(n1 h b.1).symm;have c2:=(m3 g a.1).symm
 --> c1 : ip n h = ip u fun x => g x.1 * h x.2;  c2 : ip m g = ip u fun x => g x.1 * h x.2
 rw [q,ipt]
 --> ⊢ … ≤ ((∫ (a : E × F), de w (fun i => (v i, 0)) (fun x => V x.1) u a) + ∫ (a : E × F), de w' (fun j => (0, v' j)) (fun x => W x.2) u a) + 4 / (ip g g * ip h h) * (ip u fun x => g x.1 * h x.2) ^ 2
 generalize hc:ip u (fun x=>g x.1*h x.2)=c at *
 --> c : ℝ;  hc : (ip u fun x => g x.1 * h x.2) = c;  c1 : ip n h = c;  c2 : ip m g = c
 --> ⊢ … ≤ … + 4 / (ip g g * ip h h) * c ^ 2
 have z:=(odd2 l (ls (ls l l1 (1/ip g g)) (ls l2 l3 (c/ip g g)) (1/ip h h)) (by intro x;simp only [eg,eh];ring)).trans_eq (ips (ls l l1 (1/ip g g)) (ls l2 l3 (c/ip g g)) (1/ip h h))
 rw [ips l l1,ips l2 l3,ipl l l1 (ls l2 l3 _),ipr l2 l3 l,ipr l2 l3 l1] at z
 simp only [ipt,n1 n nl,m3 m ml,hc,ipc g m,c1,c2] at z
 --> z : (((ip u u - ip u fun x => u (-x.1, x.2)) - ip u fun x => u (x.1, -x.2)) + ip u fun x => u (-x)) / 4 ≤ ip u u - 2 * (1 / ip g g) * ip n n + (1 / ip g g) ^ 2 * (ip g g * ip n n) - 2 * (1 / ip h h) * (ip m m - c / ip g g * c - 1 / ip g g * (c * c - c / ip g g * (ip g g * c))) + (1 / ip h h) ^ 2 * (ip m m * ip h h - 2 * (c / ip g g) * (c * ip h h) + (c / ip g g) ^ 2 * (ip g g * ip h h))
 have z2:(ip u u-ip u (fun x=>u (-x.1,x.2))-ip u (fun x=>u (x.1,-x.2))+ip u (fun x=>u (-x)))/4≤ ip u u-ip n n/ip g g-ip m m/ip h h+c^2/(ip g g*ip h h) := z.trans_eq (by field_simp;ring)
 unfold QQ at n2
 --> n2 : … ≤ (∫ (x : E × F), de w (fun i => (v i, 0)) (fun x => V x.1) u x) + 4 / ip g g * ip n n
 linear_combination n2+m2+4*z2
lemma Gap2.dom {V g u:E→ℝ} {A} (h:Gap2 w v V g A) (a:Dom V u) (o:ip u g=0) (e:∀x,u (-x)=u x): (A+1)*ip u u≤QQ w v V u := by
 obtain ⟨c,s,k,z⟩:=bump (E:=E)
 --> c : E → ℝ;  s : ContDiff ℝ (↑⊤) c;  k : CS c;  z : c 0 = 1
 simpa [o] using cut w v (c:=fun x=>c x*c (-x)) a h.1 (by fun_prop) k.mul_right (by simp [z]) (A+1) (4/ip g g) fun t f d s k=>by
  --> t : ℝ;  f : E → ℝ;  d : f = fun x => c (t • x) * c (-(t • x)) * u x;  s : ContDiff ℝ (↑⊤) f;  k : CS f
  --> ⊢ (A + 1) * ip f f ≤ QQ w v V f + 4 / ip g g * ip f g ^ 2
  have j:=h.2.2.2 f s k
  --> j : (A * ip f f + ip f fun x => f (-x)) ≤ QQ w v V f + 4 / ip g g * ip f g ^ 2
  rw [show (fun x=>f (-x))=f by ext x;simp [d,e,mul_comm]] at j;/-> j : A * ip f f + ip f f ≤ QQ w v V f + 4 / ip g g * ip f g ^ 2 -/ linarith
end
def q1 (x:ℝ):=(1/2)*x^2
lemma co1:Co q1:=⟨by unfold q1;fun_prop,1/2,by simp,by simp [q1]⟩
lemma hardy {W:ℝ→ℝ} (s:Sm W) (l:L2 W) (z:W 0=0):∃h,L2 h∧(∀x,W x=x*h x)∧∀x,HasDerivAt (fun x=>W x*h x) (2*(dd 1 W x*h x)-h x*h x) x:=by
 let h:=dslope W 0
 have hc:Continuous h:=continuousOn_univ.1 ((continuousOn_dslope univ_mem).2 ⟨s.continuous.continuousOn,df s 0⟩)
 have e x:W x=x*h x:=by simpa [z] using (sub_smul_dslope W 0 x).symm
 have hl:L2 h:=by
  refine (memLp_two_iff_integrable_sq hc.aestronglyMeasurable).2 ((l.integrable_sq.add (((hc.pow 2).integrableOn_Icc (a:= -1) (b:=1)).integrable_indicator measurableSet_Icc)).mono' (hc.pow 2).aestronglyMeasurable (ae_of_all _ fun x=>?_))
  --> x : ℝ  ⊢ ‖h x ^ 2‖ ≤ ((fun x => W x ^ 2) + (Icc (-1) 1).indicator (h ^ 2)) x
  by_cases k:x∈Icc (-1:ℝ) 1
  --> k : x ∈ Icc (-1) 1
  · simp [indicator_of_mem k,sq_nonneg]
  --> k : x ∉ Icc (-1) 1
  · have:1≤x^2:=by by_contra c;/-> c : ¬1 ≤ x ^ 2  ⊢ False -/ exact k ⟨by nlinarith,by nlinarith⟩
    simp [indicator_of_notMem k,e];/-> ⊢ h x ^ 2 ≤ (x * h x) ^ 2 -/ nlinarith [sq_nonneg (h x)]
 have d x:HasDerivAt W (dd 1 W x) x:=(df s x).hasDerivAt
 have D x:HasDerivAt (fun x=>W x*h x) (2*(dd 1 W x*h x)-h x*h x) x:=by
  by_cases k:x=0
  --> k : x = 0
  · subst k
    --> ⊢ HasDerivAt (fun x => W x * h x) (2 * (dd 1 W 0 * h 0) - h 0 * h 0) 0
    rw [show dd 1 W 0=h 0 from (dslope_same W 0).symm,two_mul,add_sub_cancel_right,hasDerivAt_iff_tendsto_slope]
    --> ⊢ Tendsto (slope (fun x => W x * h x) 0) (𝓝[≠] 0) (𝓝 (h 0 * h 0))
    refine (((hc.mul hc).tendsto 0).mono_left nhdsWithin_le_nhds).congr' (eventually_nhdsWithin_of_forall fun y (hy:y≠0)=>?_)
    --> y : ℝ;  hy : y ≠ 0  ⊢ (h * h) y = slope (fun x => W x * h x) 0 y
    simp [slope,e];/-> ⊢ h y * h y = y⁻¹ * (y * h y * h y) -/ field_simp
  --> k : ¬x = 0
  · rw [show (fun x=>W x*h x)=fun x=>W x*W x/x by ext y;rw [e];by_cases y=0;simp [*];/-> y : ℝ;  h✝ : ¬y = 0  ⊢ y * h y * h y = y * h y * (y * h y) / y -/ field_simp]
    --> ⊢ HasDerivAt (fun x => W x * W x / x) (2 * (dd 1 W x * h x) - h x * h x) x
    refine (((d x).fun_mul (d x)).fun_div (hasDerivAt_id' x) k).congr_deriv ?_
    --> ⊢ ((dd 1 W x * W x + W x * dd 1 W x) * x - W x * W x * 1) / x ^ 2 = 2 * (dd 1 W x * h x) - h x * h x
    rw [e];field_simp;/-> ⊢ h x * (dd 1 W x * (1 + 1) - h x) = h x * (dd 1 W x * 2 - h x) -/ ring
 exact ⟨h,hl,e,D⟩
lemma hardy1 {W:ℝ→ℝ} (s:Sm W) (l:L2 W) {a} (z:W a=0):∃h,L2 h∧(∀x,W x=(x-a)*h x)∧∀x,HasDerivAt (fun x=>W x*h x) (2*(dd 1 W x*h x)-h x*h x) x:=by
 obtain ⟨h,l,e,d⟩:=hardy (W:=fun x=>W (x+a)) (by fun_prop) (l.comp_measurePreserving (measurePreserving_add_right _ a)) (by simpa)
 --> h : ℝ → ℝ;  l : L2 h;  e : ∀ (x : ℝ), W (x + a) = x * h x
 --> d : ∀ (x : ℝ), HasDerivAt (fun x => W (x + a) * h x) (2 * (dd 1 (fun x => W (x + a)) x * h x) - h x * h x) x
 refine ⟨fun x=>h (x-a),l.comp_measurePreserving (measurePreserving_sub_right _ a),fun x=>by simpa using e (x-a),fun x=>?_⟩
 --> x : ℝ
 --> ⊢ HasDerivAt (fun x => W x * (fun x => h (x - a)) x) (2 * (dd 1 W x * (fun x => h (x - a)) x) - (fun x => h (x - a)) x * (fun x => h (x - a)) x) x
 simpa [dd,deriv_comp_add_const] using (d (x-a)).comp_sub_const x a
lemma hardy2 {W:ℝ→ℝ} (a:Dom (fun x=>x^2-3) W) {c} (hc:c^2=1/2) (z:W c=0) (z':W (-c)=0):2*ip W W≤QQ (fun _:Unit=>1) (fun _=>1) (fun x=>x^2-3) W := by
 have xl:L2 fun x=>x*W x:=(memLp_two_iff_integrable_sq (continuous_id.mul a.s.continuous).aestronglyMeasurable).2 (((im a.l a.p).add ((im a.l a.l).const_mul 3)).congr (ae_of_all _ fun x=>by simp;/-> x : ℝ  ⊢ W x * ((x ^ 2 - 3) * W x) + 3 * (W x * W x) = (x * W x) ^ 2 -/ ring))
 obtain ⟨h,hl,e,D⟩:=hardy1 a.s a.l z
 --> h : ℝ → ℝ;  hl : L2 h;  e : ∀ (x : ℝ), W x = (x - c) * h x
 --> D : ∀ (x : ℝ), HasDerivAt (fun x => W x * h x) (2 * (dd 1 W x * h x) - h x * h x) x
 obtain ⟨k,kl,f,F⟩:=hardy1 a.s a.l z'
 --> k : ℝ → ℝ;  kl : L2 k;  f : ∀ (x : ℝ), W x = (x - -c) * k x
 --> F : ∀ (x : ℝ), HasDerivAt (fun x => W x * k x) (2 * (dd 1 W x * k x) - k x * k x) x
 have d x:HasDerivAt W (dd 1 W x) x:=(df a.s x).hasDerivAt
 have j {h} (hl:L2 h):=((im (a.d 1) hl).const_mul 2).sub (im hl hl)
 --> j : ∀ {h : ℝ → ℝ}, L2 h → Integrable ((fun x => 2 * (dd 1 W x * h x)) - fun x => h x * h x) volume
 have i:=((j hl).add (j kl)).sub ((im a.l a.l).add ((im xl (a.d 1)).const_mul 2))
 --> i : Integrable (((fun x => 2 * (dd 1 W x * h x)) - fun x => h x * h x) + ((fun x => 2 * (dd 1 W x * k x)) - fun x => k x * k x) - ((fun x => W x * W x) + fun x => 2 * (x * W x * dd 1 W x))) volume
 have Z:=integral_eq_zero_of_hasDerivAt_of_integrable (fun x=>(((D x).add (F x)).sub (((hasDerivAt_id' x).fun_mul (d x)).fun_mul (d x))).congr_deriv (by simp;ring)) i (((im a.l hl).add (im a.l kl)).sub (im xl a.l))
 --> Z : ∫ (x : ℝ), (((fun x => 2 * (dd 1 W x * h x)) - fun x => h x * h x) + ((fun x => 2 * (dd 1 W x * k x)) - fun x => k x * k x) - ((fun x => W x * W x) + fun x => 2 * (x * W x * dd 1 W x))) x = 0
 have m:=(im a.l a.l).const_mul 2
 --> m : Integrable (fun x => 2 * (W x * W x)) volume
 rw [←sub_nonneg,QQ,ip,←integral_const_mul,←integral_sub (dei _ _ a) m,←Z]
 --> ⊢ ∫ (x : ℝ), (((fun x => 2 * (dd 1 W x * h x)) - fun x => h x * h x) + ((fun x => 2 * (dd 1 W x * k x)) - fun x => k x * k x) - ((fun x => W x * W x) + fun x => 2 * (x * W x * dd 1 W x))) x ≤ ∫ (a : ℝ), de (fun x => 1) (fun x => 1) (fun x => x ^ 2 - 3) W a - 2 * (W a * W a)
 refine integral_mono i ((dei _ _ a).sub m) fun x=>?_
 --> x : ℝ  ⊢ … ≤ de (fun x => 1) (fun x => 1) (fun x => x ^ 2 - 3) W x - 2 * (W x * W x)
 simp [de]
 --> ⊢ 2 * (dd 1 W x * h x) - h x * h x + (2 * (dd 1 W x * k x) - k x * k x) ≤ dd 1 W x * dd 1 W x + W x * ((x ^ 2 - 3) * W x) - 2 * (W x * W x) + (W x * W x + 2 * (x * W x * dd 1 W x))
 linear_combination sq_nonneg (dd 1 W x-h x-k x+x*W x)+(2*W x+2*c*k x)*e x+(2*W x-2*c*h x)*f x-4*h x*k x*hc
lemma gap1:Gap2 (fun _:Unit=>1) (fun _=>1) (fun x:ℝ=>x^2-3) (ga q1) 1:=by
 have b:=co1.d (V:=fun x=>x^2-3) (co1.l (by fun_prop))
 --> b : D2 (fun x => x ^ 2 - 3) (ga q1)
 have p:=gap0 b.1.l
 --> p : 0 < ip (ga q1) (ga q1)
 refine ⟨b.1.l,p,Continuous.locallyIntegrable (by fun_prop),fun u s k=>?_⟩
 --> u : ℝ → ℝ;  s : ContDiff ℝ (↑⊤) u;  k : CS u
 --> ⊢ (1 * ip u u + ip u fun x => u (-x)) ≤ QQ (fun x => 1) (fun x => 1) (fun x => x ^ 2 - 3) u + 4 / ip (ga q1) (ga q1) * ip u (ga q1) ^ 2
 have a:=b.1.cs (fun _=>exp_ne_zero _) s k
 --> a : Dom (fun x => x ^ 2 - 3) u
 let G x:=x*ga q1 x
 have d0 v x:dd v q1 x=v*x:=ddq co1.1.1 v x _ (v^2/2) (by intro t;simp [q1];/-> v x t : ℝ  ⊢ 2⁻¹ * (x + t * v) ^ 2 = 2⁻¹ * x ^ 2 + t * (v * x) + t ^ 2 * (v ^ 2 / 2) -/ ring)
 have d1 v:dd v G=fun x=>v*(1-x^2)*ga q1 x:=by
  ext x;rw [ddm (f:=fun x:ℝ=>x) contDiff_id b.1.s,dga co1.1.1];simp only [d0];simp [dd];/-> x : ℝ  ⊢ -(x * (v * x * ga q1 x)) + v * ga q1 x = v * (1 - x ^ 2) * ga q1 x -/ ring
 have d2 v:dd v (dd v G)=fun x=>v^2*(x^3-3*x)*ga q1 x:=by
  ext x;rw [d1,ddm (by fun_prop) b.1.s,dga co1.1.1];simp only [d0]
  --> x : ℝ
  --> ⊢ v * (1 - x ^ 2) * (-(v * x) * ga q1 x) + dd v (fun x => v * (1 - x ^ 2)) x * ga q1 x = v ^ 2 * (x ^ 3 - 3 * x) * ga q1 x
  rw [ddq (by fun_prop) v x (-2*v^2*x) (-v^3) (by intro t;simp;ring)];/-> ⊢ v * (1 - x ^ 2) * (-(v * x) * ga q1 x) + -2 * v ^ 2 * x * ga q1 x = v ^ 2 * (x ^ 3 - 3 * x) * ga q1 x -/ ring
 have c:D2 (fun x=>x^2-3) G:=⟨⟨contDiff_id.mul b.1.s,co1.l (by fun_prop),fun v=>by rw [d1];exact co1.l (by fun_prop),by simp only [G,←mul_assoc];exact co1.l (by fun_prop)⟩,fun v=>by rw [d2];/-> v : ℝ  ⊢ L2 fun x => v ^ 2 * (x ^ 3 - 3 * x) * ga q1 x -/ exact co1.l (by fun_prop)⟩
 have ev x:ga q1 (-x)=ga q1 x:=by simp [ga,q1]
 let r:=√(1/2)
 obtain ⟨t,y,z,z'⟩:∃t y,u r-t*ga q1 r-y*G r=0∧u (-r)-t*ga q1 (-r)-y*G (-r)=0:=by
  have:0<r:=by positivity
  have:0<ga q1 r:=exp_pos _
  refine ⟨(u r+u (-r))/2/ga q1 r,(u r-u (-r))/2/G r,?_,?_⟩<;>simp only [G,ev]<;>field_simp<;>ring
 have h:=hardy2 ((a.sub b.1 t).sub c.1 y) (c:=r) (sq_sqrt (by simp)) z z'
 --> h : (2 * ip (fun x => u x - t * ga q1 x - y * G x) fun x => u x - t * ga q1 x - y * G x) ≤ QQ (fun x => 1) (fun x => 1) (fun x => x ^ 2 - 3) fun x => u x - t * ga q1 x - y * G x
 have e f:ip f (HH (fun _:Unit=>1) (fun _=>1) (fun x:ℝ=>x^2-3) (ga q1))= -2*ip f (ga q1):=by
  unfold ip;rw [←integral_const_mul];congr 1;ext x
  --> x : ℝ  ⊢ f x * HH (fun x => 1) (fun x => 1) (fun x => x ^ 2 - 3) (ga q1) x = -2 * (f x * ga q1 x)
  simp [HH,gaq co1.1.1 (by intros;simp [q1];ring),q1];/-> ⊢ f x * ((x ^ 2 - 3) * ga q1 x - ((2⁻¹ * (x + 1) ^ 2 - 2⁻¹ * x ^ 2 - 2⁻¹) ^ 2 - 1) * ga q1 x) = -(2 * (f x * ga q1 x)) -/ ring
 --> e : ∀ (f : ℝ → ℝ), ip f (HH (fun x => 1) (fun x => 1) (fun x => x ^ 2 - 3) (ga q1)) = -2 * ip f (ga q1)
 have e' f:ip f (HH (fun _:Unit=>1) (fun _=>1) (fun x:ℝ=>x^2-3) G)=0:=integral_eq_zero_of_ae (ae_of_all _ fun x=>by simp only [HH,d2];simp [G];right;/-> f : ℝ → ℝ;  x : ℝ  ⊢ (x ^ 2 - 3) * (x * ga q1 x) - (x ^ 3 - 3 * x) * ga q1 x = 0 -/ ring)
 --> e' : ∀ (f : ℝ → ℝ), ip f (HH (fun x => 1) (fun x => 1) (fun x => x ^ 2 - 3) G) = 0
 have o (f:ℝ→ℝ):ip (fun x=>f (-x)) G= -ip f G:=by
  rw [ip,←integral_neg_eq_self];/-> ⊢ ∫ (x : ℝ), f (- -x) * G (-x) = -ip f G -/ simp [G,ev,ip,integral_neg]
 rw [shift _ _ (a.sub b.1 t) c,shift _ _ a b,e,e,e',e',ips (ls a.l b.1.l t) c.1.l,ips a.l b.1.l,ipl a.l b.1.l c.1.l] at h
 --> h : 2 * (ip u u - 2 * t * ip u (ga q1) + t ^ 2 * ip (ga q1) (ga q1) - 2 * y * (ip u G - t * ip (ga q1) G) + y ^ 2 * ip G G) ≤ QQ (fun x => 1) (fun x => 1) (fun x => x ^ 2 - 3) u - 2 * t * (-2 * ip u (ga q1)) + t ^ 2 * (-2 * ip (ga q1) (ga q1)) - 2 * y * 0 + y ^ 2 * 0
 have o1:=o (ga q1);simp only [ev] at o1
 --> o1 : ip (fun x => ga q1 x) G = -ip (ga q1) G
 obtain ⟨l,n,-⟩:=odd1 (Measure.measurePreserving_neg volume) a.l
 --> l : L2 fun x => u x - 1 * u (-x)
 --> n : (ip (fun x => u x - 1 * u (-x)) fun x => u x - 1 * u (-x)) = 2 * ip u u - 2 * ip u fun x => u (-x)
 have j:=(ipn _).trans_eq (ips l c.1.l (2*y))
 --> j : 0 ≤ (ip (fun x => u x - 1 * u (-x)) fun x => u x - 1 * u (-x)) - 2 * (2 * y) * ip (fun x => u x - 1 * u (-x)) G + (2 * y) ^ 2 * ip G G
 rw [n,ipl (g:=fun x=>u (-x)) a.l (a.l.comp_measurePreserving (Measure.measurePreserving_neg volume)) c.1.l,o] at j
 --> j : 0 ≤ (2 * ip u u - 2 * ip u fun x => u (-x)) - 2 * (2 * y) * (ip u G - 1 * -ip u G) + (2 * y) ^ 2 * ip G G
 have z:0≤ ip u (ga q1)^2/ip (ga q1) (ga q1)-2*t*ip u (ga q1)+t^2*ip (ga q1) (ga q1):=(by positivity:0≤(t*ip (ga q1) (ga q1)-ip u (ga q1))^2/ip (ga q1) (ga q1)).trans_eq (by field_simp;/-> ⊢ (t * ip (ga q1) (ga q1) - ip u (ga q1)) ^ 2 = ip u (ga q1) * (ip u (ga q1) - t * ip (ga q1) (ga q1) * 2) + t ^ 2 * ip (ga q1) (ga q1) ^ 2 -/ ring)
 linear_combination h+4*z+j/2-2*y*t*o1
abbrev P:=ℝ×ℝ×ℝ
abbrev R4:=(ℝ×ℝ)×ℝ×ℝ
def n2 (x:ℝ×ℝ):=x.1^2+x.2^2
def n3 (x:P):=x.1^2+x.2.1^2+x.2.2^2
def n4 (x:R4):=n2 x.1+n2 x.2
lemma n4p x:0≤n4 x:=by unfold n4 n2;/-> ⊢ 0 ≤ x.1.1 ^ 2 + x.1.2 ^ 2 + (x.2.1 ^ 2 + x.2.2 ^ 2) -/ positivity
def ks (x:R4):P:=(n2 x.2-n2 x.1,2*x.1.1*x.2.1-2*x.1.2*x.2.2,2*x.1.2*x.2.1+2*x.1.1*x.2.2)
lemma kss:Sm ks:=by unfold ks n2;/-> ⊢ ContDiff ℝ ↑⊤ fun x => (x.2.1 ^ 2 + x.2.2 ^ 2 - (x.1.1 ^ 2 + x.1.2 ^ 2), 2 * x.1.1 * x.2.1 - 2 * x.1.2 * x.2.2, 2 * x.1.2 * x.2.1 + 2 * x.1.1 * x.2.2) -/ fun_prop
lemma ksn x:√(n3 (ks x))=n4 x:=by rw [←sqrt_sq (n4p x)];congr 1;simp [n3,ks,n4,n2];/-> ⊢ (x.2.1 ^ 2 + x.2.2 ^ 2 - (x.1.1 ^ 2 + x.1.2 ^ 2)) ^ 2 + (2 * x.1.1 * x.2.1 - 2 * x.1.2 * x.2.2) ^ 2 + (2 * x.1.2 * x.2.1 + 2 * x.1.1 * x.2.2) ^ 2 = (x.1.1 ^ 2 + x.1.2 ^ 2 + (x.2.1 ^ 2 + x.2.2 ^ 2)) ^ 2 -/ ring
lemma npr {E F:Type} [NormedAddCommGroup E] [NormedAddCommGroup F] (x:E×F):‖x‖^2≤‖x.1‖^2+‖x.2‖^2:=by
 rw [Prod.norm_def];/-> ⊢ max ‖x.1‖ ‖x.2‖ ^ 2 ≤ ‖x.1‖ ^ 2 + ‖x.2‖ ^ 2 -/ rcases max_choice ‖x.1‖ ‖x.2‖ with h|h<;>simp [h]
lemma n4b x:‖x‖^2≤n4 x:=by
 have a:=npr x.1;have b:=npr x.2;simp only [norm_eq_abs,sq_abs] at a b;unfold n4 n2;/-> a : ‖x.1‖ ^ 2 ≤ x.1.1 ^ 2 + x.1.2 ^ 2;  b : ‖x.2‖ ^ 2 ≤ x.2.1 ^ 2 + x.2.2 ^ 2  ⊢ ‖x‖ ^ 2 ≤ x.1.1 ^ 2 + x.1.2 ^ 2 + (x.2.1 ^ 2 + x.2.2 ^ 2) -/ linarith [npr x]
lemma co4:Co n4:=⟨by unfold n4 n2;fun_prop,1,by simp,fun x=>by simpa using n4b x⟩
notation "oR" => ENNReal.ofReal
lemma rad (f:ℝ→ENNReal) (m:Measurable f) (a:ℝ) (p:0<a): ∫⁻w,oR ((n2 w+a/n2 w)/(4*n2 w))*f (a/n2 w-n2 w)=oR (π/4)*∫⁻t,f t:=by
 have I:(fun r:ℝ=>a/r^2-r^2) '' Ioi 0=univ:=eq_univ_of_forall fun t=>by
  --> t : ℝ  ⊢ t ∈ (fun r => a / r ^ 2 - r ^ 2) '' Ioi 0
  have h:=sq_sqrt (by positivity:0≤t^2+4*a)
  --> h : √(t ^ 2 + 4 * a) ^ 2 = t ^ 2 + 4 * a
  have k:0<√(t^2+4*a)-t:=sub_pos.2 (lt_sqrt_of_sq_lt (by linarith))
  refine ⟨√((√(t^2+4*a)-t)/2),sqrt_pos.2 (half_pos k),?_⟩
  --> ⊢ (fun r => a / r ^ 2 - r ^ 2) √((√(t ^ 2 + 4 * a) - t) / 2) = t
  beta_reduce;rw [sq_sqrt (half_pos k).le];generalize √(t^2+4*a)=s at *;field_simp;/-> s : ℝ;  h : s ^ 2 = t ^ 2 + 4 * a;  k : 0 < s - t  ⊢ a * 2 ^ 2 - (s - t) ^ 2 = t * (s - t) * 2 -/ linarith
 have h:=lintegral_image_eq_lintegral_abs_deriv_mul (f:=fun r:ℝ=>a/r^2-r^2) (f':=fun r=> -(2*a/r^3+2*r)) (measurableSet_Ioi (a:=0))
  (fun r (h:0<r)=>((((hasDerivAt_const r a).fun_div (hasDerivAt_pow 2 r) (by positivity)).fun_sub (hasDerivAt_pow 2 r)).congr_deriv (by simp;field_simp;ring)).hasDerivWithinAt)
  (StrictAntiOn.injOn fun x (h:0<x) y _ k=>sub_lt_sub (by gcongr) (by gcongr)) f
 --> h : ∫⁻ (x : ℝ) in (fun r => a / r ^ 2 - r ^ 2) '' Ioi 0, f x = ∫⁻ (x : ℝ) in Ioi 0, oR |(-(2 * a / x ^ 3 + 2 * x))| * f (a / x ^ 2 - x ^ 2)
 rw [I,Measure.restrict_univ] at h
 --> h : ∫⁻ (x : ℝ), f x = ∫⁻ (x : ℝ) in Ioi 0, oR |(-(2 * a / x ^ 3 + 2 * x))| * f (a / x ^ 2 - x ^ 2)
 have e x:n2 (polarCoord.symm x)=x.1^2:=by simp [n2,mul_pow,←mul_add]
 rw [h,←lintegral_comp_polarCoord_symm];simp only [e,smul_eq_mul]
 --> ⊢ ∫⁻ (p : ℝ × ℝ) in polarCoord.target, oR p.1 * (oR ((p.1 ^ 2 + a / p.1 ^ 2) / (4 * p.1 ^ 2)) * f (a / p.1 ^ 2 - p.1 ^ 2)) = oR (π / 4) * ∫⁻ (x : ℝ) in Ioi 0, oR |(-(2 * a / x ^ 3 + 2 * x))| * f (a / x ^ 2 - x ^ 2)
 rw [polarCoord_target,Measure.volume_eq_prod,←Measure.prod_restrict,lintegral_prod _ (by fun_prop),←lintegral_const_mul' _ _ (by simp)]
 --> ⊢ ∫⁻ (x : ℝ) in Ioi 0, ∫⁻ (y : ℝ) in Ioo (-π) π, oR (x, y).1 * (oR (((x, y).1 ^ 2 + a / (x, y).1 ^ 2) / (4 * (x, y).1 ^ 2)) * f (a / (x, y).1 ^ 2 - (x, y).1 ^ 2)) = ∫⁻ (a_1 : ℝ) in Ioi 0, oR (π / 4) * (oR |(-(2 * a / a_1 ^ 3 + 2 * a_1))| * f (a / a_1 ^ 2 - a_1 ^ 2))
 refine setLIntegral_congr_fun measurableSet_Ioi fun r (h:0<r)=>?_
 --> r : ℝ;  h : 0 < r
 --> ⊢ ∫⁻ (y : ℝ) in Ioo (-π) π, oR (r, y).1 * (oR (((r, y).1 ^ 2 + a / (r, y).1 ^ 2) / (4 * (r, y).1 ^ 2)) * f (a / (r, y).1 ^ 2 - (r, y).1 ^ 2)) = oR (π / 4) * (oR |(-(2 * a / r ^ 3 + 2 * r))| * f (a / r ^ 2 - r ^ 2))
 simp only [setLIntegral_const,volume_Ioo,abs_neg,←mul_assoc]
 --> ⊢ oR r * oR ((r ^ 2 + a / r ^ 2) / (4 * r ^ 2)) * f (a / r ^ 2 - r ^ 2) * oR (π - -π) = oR (π / 4) * oR |2 * a / r ^ 3 + 2 * r| * f (a / r ^ 2 - r ^ 2)
 rw [mul_right_comm,abs_of_pos (by positivity)];congr 1
 --> ⊢ oR r * oR ((r ^ 2 + a / r ^ 2) / (4 * r ^ 2)) * oR (π - -π) = oR (π / 4) * oR (2 * a / r ^ 3 + 2 * r)
 simp (disch:=positivity) only [←ENNReal.ofReal_mul]
 --> ⊢ oR (r * ((r ^ 2 + a / r ^ 2) / (4 * r ^ 2)) * (π - -π)) = oR (π / 4 * (2 * a / r ^ 3 + 2 * r))
 congr 1;field_simp;/-> ⊢ (r ^ 4 + a) * (1 - -1) = 2 * (a + r ^ 4) -/ ring
lemma n2a:∀ᵐw:ℝ×ℝ,0<n2 w:=by
 filter_upwards [(volume:Measure (ℝ×ℝ)).ae_ne 0] with w h
 contrapose! h;unfold n2 at h;ext<;>simp<;>nlinarith [sq_nonneg w.1,sq_nonneg w.2]
lemma ksm:(volume.withDensity fun x=>oR (n4 x)).map ks=oR (π/4)•volume:=by
 refine Measure.ext_of_lintegral _ fun f m=>?_
 --> f : P → ENNReal;  m : Measurable f
 --> ⊢ ∫⁻ (a : P), f a ∂Measure.map ks (volume.withDensity fun x => oR (n4 x)) = ∫⁻ (a : P), f a ∂oR (π / 4) • volume
 have km:=kss.continuous.measurable;have nm:=co4.1.1.continuous.measurable
 --> km : Measurable ks;  nm : Measurable n4
 rw [lintegral_map m km,lintegral_withDensity_eq_lintegral_mul _ (by fun_prop) (by fun_prop),lintegral_smul_measure]
 --> ⊢ ∫⁻ (a : R4), ((fun x => oR (n4 x)) * fun a => f (ks a)) a ∂volume = oR (π / 4) • ∫⁻ (a : P), f a ∂volume
 let F (w z:ℝ×ℝ):=oR ((n2 w+n2 z/4/n2 w)/(4*n2 w))*f (n2 z/4/n2 w-n2 w,z)
 trans ∫⁻w,∫⁻z,F w z
 --> ⊢ ∫⁻ (a : R4), ((fun x => oR (n4 x)) * fun a => f (ks a)) a ∂volume = ∫⁻ (w : ℝ × ℝ) (z : ℝ × ℝ), F w z
 · refine (lintegral_prod _ (by fun_prop)).trans (lintegral_congr_ae (n2a.mono fun w p=>?_))
   --> w : ℝ × ℝ;  p : 0 < n2 w
   --> ⊢ (fun x => ∫⁻ (y : ℝ × ℝ), … (x, y)) w = (fun w => ∫⁻ (z : ℝ × ℝ), F w z) w
   let L:=Matrix.toLin (Module.Basis.finTwoProd ℝ) (Module.Basis.finTwoProd ℝ) !![2*w.1,-(2*w.2);2*w.2,2*w.1]
   have d:L.det=4*n2 w:=by simp only [L,LinearMap.det_toLin];simp [n2];/-> ⊢ 2 * w.1 * (2 * w.1) + 2 * w.2 * (2 * w.2) = 4 * (w.1 ^ 2 + w.2 ^ 2) -/ ring
   have h:=lintegral_map (μ:=volume) (f:=F w) (by unfold F n2;fun_prop) L.continuous_of_finiteDimensional.measurable
   --> h : ∫⁻ (a : ℝ × ℝ), F w a ∂Measure.map (⇑L) volume = ∫⁻ (a : ℝ × ℝ), F w (L a)
   rw [Measure.map_linearMap_addHaar_eq_smul_addHaar _ (by rw [d];positivity),d,lintegral_smul_measure,abs_of_pos (by positivity),smul_eq_mul] at h
   --> h : oR (4 * n2 w)⁻¹ * ∫⁻ (a : ℝ × ℝ), F w a ∂volume = ∫⁻ (a : ℝ × ℝ), F w (L a)
   have h:=congrArg (oR (4*n2 w)*·) h
   --> h : oR (4 * n2 w) * (oR (4 * n2 w)⁻¹ * ∫⁻ (a : ℝ × ℝ), F w a ∂volume) = oR (4 * n2 w) * ∫⁻ (a : ℝ × ℝ), F w (L a)
   beta_reduce at h ⊢
   --> ⊢ ∫⁻ (y : ℝ × ℝ), ((fun x => oR (n4 x)) * fun a => f (ks a)) (w, y) = ∫⁻ (z : ℝ × ℝ), F w z
   rw [←mul_assoc,←ENNReal.ofReal_mul (by positivity),mul_inv_cancel₀ (by positivity),ENNReal.ofReal_one,one_mul] at h
   --> h : ∫⁻ (a : ℝ × ℝ), F w a ∂volume = oR (4 * n2 w) * ∫⁻ (a : ℝ × ℝ), F w (L a)
   rw [h,←lintegral_const_mul' _ _ ENNReal.ofReal_ne_top];congr 1;ext z
   --> z : ℝ × ℝ  ⊢ ((fun x => oR (n4 x)) * fun a => f (ks a)) (w, z) = oR (4 * n2 w) * F w (L z)
   have e:n2 (L z)/4/n2 w=n2 z:=by field_simp;simp [L,Matrix.toLin_finTwoProd_apply,n2];/-> ⊢ (2 * w.1 * z.1 + -(2 * w.2 * z.2)) ^ 2 + (2 * w.2 * z.1 + 2 * w.1 * z.2) ^ 2 = 4 * (w.1 ^ 2 + w.2 ^ 2) * (z.1 ^ 2 + z.2 ^ 2) -/ ring
   simp only [F,e];rw [←mul_assoc,←ENNReal.ofReal_mul (by positivity),mul_div_cancel₀ _ (by positivity)]
   --> ⊢ ((fun x => oR (n4 x)) * fun a => f (ks a)) (w, z) = oR (n2 w + n2 z) * f (n2 z - n2 w, L z)
   simp [L,Matrix.toLin_finTwoProd_apply,ks,n4,sub_eq_add_neg]
 --> ⊢ ∫⁻ (w : ℝ × ℝ) (z : ℝ × ℝ), F w z = oR (π / 4) • ∫⁻ (a : P), f a ∂volume
 rw [lintegral_lintegral_swap (by unfold F n2 Function.uncurry;fun_prop),show ∫⁻x,f x=_ from lintegral_prod_symm _ m.aemeasurable,smul_eq_mul,←lintegral_const_mul' _ _ (by simp)]
 --> ⊢ ∫⁻ (y : ℝ × ℝ) (x : ℝ × ℝ), F x y = ∫⁻ (a : ℝ × ℝ), oR (π / 4) * ∫⁻ (x : ℝ), f (x, a)
 exact lintegral_congr_ae (n2a.mono fun z p=>rad (fun t=>f (t,z)) (by fun_prop) (n2 z/4) (by positivity))
instance:NullSingletonClass (volume:Measure R4):=inferInstanceAs (NullSingletonClass (Measure.prod volume volume))
lemma ksi (f:P→ℝ) (m:Measurable f) (g:R4→ℝ) (e:∀x,0<n4 x→n4 x*f (ks x)=g x): (∫x,g x)=π/4*(∫x,f x) ∧ (Integrable g→Integrable f):=by
 have km:=kss.continuous.measurable;have nm:=co4.1.1.continuous.measurable.ennreal_ofReal
 --> km : Measurable ks;  nm : Measurable fun x => oR (n4 x)
 have E:(fun x=>(oR (n4 x)).toReal•f (ks x))=ᵐ[volume]g:=by
  filter_upwards [(volume:Measure R4).ae_ne 0] with x h
  --> x : R4;  h : x ≠ 0  ⊢ (oR (n4 x)).toReal • f (ks x) = g x
  rw [ENNReal.toReal_ofReal (n4p x)];/-> ⊢ n4 x • f (ks x) = g x -/ exact e x (lt_of_lt_of_le (by positivity) (n4b x))
 constructor
 --> ⊢ ∫ (x : R4), g x = π / 4 * ∫ (x : P), f x
 · rw [←integral_congr_ae E,←integral_withDensity_eq_integral_toReal_smul nm (by simp),←integral_map km.aemeasurable m.aestronglyMeasurable,ksm,integral_smul_measure,ENNReal.toReal_ofReal (by positivity)];/-> ⊢ (π / 4) • ∫ (x : P), f x ∂volume = π / 4 * ∫ (x : P), f x -/ rfl
 --> ⊢ Integrable g volume → Integrable f volume
 intro h
 --> h : Integrable g volume
 rw [←integrable_smul_measure (c:=oR (π/4)) (by positivity) (by simp),←ksm,integrable_map_measure m.aestronglyMeasurable km.aemeasurable,integrable_withDensity_iff_integrable_smul' nm (by simp)]
 --> ⊢ Integrable (fun x => (oR (n4 x)).toReal • (f ∘ ks) x) volume
 exact h.congr E.symm
def e3:Fin 3→P:=![(1,0,0),(0,1,0),(0,0,1)]
def hy:P→ℝ:=ga fun x=>√(n3 x)
lemma gap3:Gap (fun _=>1) e3 (fun x=> -2/√(n3 x)) hy (-1/4) (3/4):=by
 have g2:=gap1.prod gap1 (by simp [ga,q1]) (by simp [ga,q1])
 --> g2 : Gap2 (Sum.elim (fun x => 1) fun x => 1) (Sum.elim (fun i => (1, 0)) fun j => (0, 1)) (fun x => x.1 ^ 2 - 3 + (x.2 ^ 2 - 3)) (fun x => ga q1 x.1 * ga q1 x.2) (1 + 1 - 3)
 have g4:=g2.prod g2 (by simp [ga,q1]) (by simp [ga,q1])
 --> g4 : Gap2 (Sum.elim (Sum.elim (fun x => 1) fun x => 1) (Sum.elim (fun x => 1) fun x => 1)) (Sum.elim (fun i => (Sum.elim (fun i => (1, 0)) (fun j => (0, 1)) i, 0)) fun j => (0, Sum.elim (fun i => (1, 0)) (fun j => (0, 1)) j)) (fun x => x.1.1 ^ 2 - 3 + (x.1.2 ^ 2 - 3) + (x.2.1 ^ 2 - 3 + (x.2.2 ^ 2 - 3))) (fun x => ga q1 x.1.1 * ga q1 x.1.2 * (ga q1 x.2.1 * ga q1 x.2.2)) (1 + 1 - 3 + (1 + 1 - 3) - 3)
 rw [show (fun x:R4=>x.1.1^2-3+(x.1.2^2-3)+(x.2.1^2-3+(x.2.2^2-3)))=fun x=>n4 x-12 by ext x;unfold n4 n2;ring] at g4
 --> g4 : Gap2 … … (fun x => n4 x - 12) … (1 + 1 - 3 + (1 + 1 - 3) - 3)
 have t4:=co4.1
 --> t4 : TG n4
 have b:=co4.d (V:=fun x=>n4 x-12) (co4.l (by fun_prop))
 --> b : D2 (fun x => n4 x - 12) (ga n4)
 have nc:Continuous n3:=by unfold n3;/-> ⊢ Continuous fun x => x.1 ^ 2 + x.2.1 ^ 2 + x.2.2 ^ 2 -/ fun_prop
 have hc:Continuous hy:=by unfold hy ga;/-> ⊢ Continuous fun x => rexp (-(fun x => √(n3 x)) x) -/ fun_prop
 have he x:hy (ks x)=ga n4 x:=by simp only [hy,ga,ksn]
 have nl:=co4.l t4
 --> nl : L2 fun x => n4 x * ga n4 x
 have k1:=ksi (fun x=>hy x*hy x) (by fun_prop) (fun x=>ga n4 x*(n4 x*ga n4 x)) (by intros;simp only [he];/-> x✝ : R4;  a✝ : 0 < n4 x✝  ⊢ n4 x✝ * (ga n4 x✝ * ga n4 x✝) = ga n4 x✝ * (n4 x✝ * ga n4 x✝) -/ ring)
 --> k1 : ∫ (x : R4), ga n4 x * (n4 x * ga n4 x) = π / 4 * ∫ (x : P), hy x * hy x ∧ (Integrable (fun x => ga n4 x * (n4 x * ga n4 x)) volume → Integrable (fun x => hy x * hy x) volume)
 have hl:L2 hy:=(memLp_two_iff_integrable_sq hc.aestronglyMeasurable).2 (by simpa only [sq] using k1.2 (im b.1.l nl))
 have p:0< ip hy hy:=gap0 hl
 refine ⟨hl,p,?_,fun u s k=>?_⟩
 --> ⊢ LocallyIntegrable (fun x => -2 / √(n3 x)) volume
 · have h:=(ksi (fun x=> -2/√(n3 x)*(hy x*hy x)) (by fun_prop) _ (by intro x h;simp only [he,ksn];field_simp)).2 ((im b.1.l b.1.l).const_mul (-2))
   --> h : Integrable (fun x => -2 / √(n3 x) * (hy x * hy x)) volume
   have z x:hy x*hy x≠0:=by unfold hy ga;/-> ⊢ rexp (-(fun x => √(n3 x)) x) * rexp (-(fun x => √(n3 x)) x) ≠ 0 -/ positivity
   refine locallyIntegrable_iff.2 fun K c=>?_
   --> K : Set P;  c : IsCompact K  ⊢ IntegrableOn (fun x => -2 / √(n3 x)) K volume
   simpa only [mul_inv_cancel_right₀ (z _)] using h.integrableOn.mul_continuousOn (g':=fun x=>(hy x*hy x)⁻¹) ((hc.mul hc).inv₀ z).continuousOn c
 --> u : P → ℝ;  s : ContDiff ℝ (↑⊤) u;  k : CS u
 --> ⊢ -1 / 4 * ip u u ≤ QQ (fun x => 1) e3 (fun x => -2 / √(n3 x)) u + 3 / 4 / ip hy hy * ip u hy ^ 2
 let U x:=u (ks x)
 have uc:=s.continuous
 --> uc : Continuous u
 have dc v:=(smd s v).continuous
 --> dc : ∀ (v : P), Continuous (dd v u)
 have a:Dom _ U:=b.1.cs (fun _=>exp_ne_zero _) (s.comp kss) (by
  --> ⊢ CS U
  obtain ⟨C,h⟩:=IsCompact.bddAbove_image k nc.sqrt.continuousOn
  --> C : ℝ;  h : C ∈ upperBounds ((fun x => √(n3 x)) '' tsupport u)
  refine HasCompactSupport.intro (isCompact_closedBall 0 (C+1)) fun x hx=>image_eq_zero_of_notMem_tsupport (f:=u) fun j=>hx ?_
  --> x : R4;  hx : x ∉ Metric.closedBall 0 (C + 1);  j : ks x ∈ tsupport u
  --> ⊢ x ∈ Metric.closedBall 0 (C + 1)
  have:√(n3 (ks x))≤C:=h ⟨_,j,rfl⟩
  rw [ksn] at this;rw [mem_closedBall_zero_iff];/-> this : n4 x ≤ C  ⊢ ‖x‖ ≤ C + 1 -/ nlinarith [n4b x,sq_nonneg (‖x‖-1)])
 --> a : Dom (fun x => n4 x - 12) U
 set g:=fun x:R4=>ga q1 x.1.1*ga q1 x.1.2*(ga q1 x.2.1*ga q1 x.2.2)
 have gp:0< ip (ga n4) g:=by
  have:=im b.1.l g4.1
  --> this : Integrable (fun x => ga n4 x * g x) volume
  simp only [ip,g,ga,←exp_add] at this ⊢;/-> this : Integrable (fun x => rexp (-n4 x + (-q1 x.1.1 + -q1 x.1.2 + (-q1 x.2.1 + -q1 x.2.2)))) volume  ⊢ 0 < ∫ (x : R4), rexp (-n4 x + (-q1 x.1.1 + -q1 x.1.2 + (-q1 x.2.1 + -q1 x.2.2))) -/ exact integral_exp_pos this
 obtain ⟨t,ht⟩:∃t,ip U g-t*ip (ga n4) g=0:=⟨ip U g/ip (ga n4) g,by field_simp;/-> ⊢ ip U g * (1 - 1) = 0 -/ ring⟩
 have h:=g4.dom (a.sub b.1 t) (by rwa [ipl a.l b.1.l g4.1]) (by intro x;/-> x : (ℝ × ℝ) × ℝ × ℝ  ⊢ U (-x) - t * ga n4 (-x) = U x - t * ga n4 x -/ simp [U,ks,ga,n4,n2])
 --> h : ((1 + 1 - 3 + (1 + 1 - 3) - 3 + 1) * ip (fun x => U x - t * ga n4 x) fun x => U x - t * ga n4 x) ≤ QQ (Sum.elim (Sum.elim (fun x => 1) fun x => 1) (Sum.elim (fun x => 1) fun x => 1)) (Sum.elim (fun i => (Sum.elim (fun i => (1, 0)) (fun j => (0, 1)) i, 0)) fun j => (0, Sum.elim (fun i => (1, 0)) (fun j => (0, 1)) j)) (fun x => n4 x - 12) fun x => U x - t * ga n4 x
 rw [shift _ _ a b,ips a.l b.1.l] at h
 generalize hr:HH (E:=R4) (I:=(Unit⊕Unit)⊕Unit⊕Unit) _ _ _ _=r at h
 --> r : R4 → ℝ
 --> hr : HH (Sum.elim (Sum.elim (fun x => 1) fun x => 1) (Sum.elim (fun x => 1) fun x => 1)) (Sum.elim (fun i => (Sum.elim (fun i => (1, 0)) (fun j => (0, 1)) i, 0)) fun j => (0, Sum.elim (fun i => (1, 0)) (fun j => (0, 1)) j)) (fun x => n4 x - 12) (ga n4) = r
 --> h : (1 + 1 - 3 + (1 + 1 - 3) - 3 + 1) * (ip U U - 2 * t * ip U (ga n4) + t ^ 2 * ip (ga n4) (ga n4)) ≤ QQ … … (fun x => n4 x - 12) U - 2 * t * ip U r + t ^ 2 * ip (ga n4) r
 have er:r=fun x=>(-4)*ga n4 x-3*(n4 x*ga n4 x):=by
  ext x;simp [←hr,HH,gaq t4.1 (by intros;simp [n4,n2];ring),n4,n2];/-> x : R4  ⊢ (x.1.1 ^ 2 + x.1.2 ^ 2 + (x.2.1 ^ 2 + x.2.2 ^ 2) - 12) * ga n4 x - ((((x.1.1 + 1) ^ 2 - x.1.1 ^ 2 - 1) ^ 2 - 2) * ga n4 x + (((x.1.2 + 1) ^ 2 - x.1.2 ^ 2 - 1) ^ 2 - 2) * ga n4 x + ((((x.2.1 + 1) ^ 2 - x.2.1 ^ 2 - 1) ^ 2 - 2) * ga n4 x + (((x.2.2 + 1) ^ 2 - x.2.2 ^ 2 - 1) ^ 2 - 2) * ga n4 x)) = -(4 * ga n4 x) - 3 * ((x.1.1 ^ 2 + x.1.2 ^ 2 + (x.2.1 ^ 2 + x.2.2 ^ 2)) * ga n4 x) -/ ring
 have ei f (l:L2 f):ip f r= -4*ip f (ga n4)-3*∫x,f x*(n4 x*ga n4 x):=by
  rw [er,ipr (b.1.l.const_mul _) nl l];/-> ⊢ ((ip f fun x => -4 * ga n4 x) - 3 * ip f fun x => n4 x * ga n4 x) = … -/ simp only [ip,mul_left_comm _ (-4:ℝ),integral_const_mul]
 have k2:=(ksi (fun x=>u x*hy x) (by fun_prop) (fun x=>U x*(n4 x*ga n4 x)) (by intros;simp only [he,U];ring)).1
 --> k2 : ∫ (x : R4), U x * (n4 x * ga n4 x) = π / 4 * ∫ (x : P), u x * hy x
 rw [ei _ a.l,ei _ b.1.l,k1.1,k2,QQ] at h
 --> h : … ≤ (∫ (x : R4), de … … (fun x => n4 x - 12) U x) - 2 * t * (-4 * ip U (ga n4) - 3 * (π / 4 * ∫ (x : P), u x * hy x)) + t ^ 2 * (-4 * ip (ga n4) (ga n4) - 3 * (π / 4 * ∫ (x : P), hy x * hy x))
 generalize hd:de (E:=R4) (I:=(Unit⊕Unit)⊕Unit⊕Unit) _ _ _ _=d at h
 --> d : R4 → ℝ
 --> hd : de (Sum.elim (Sum.elim (fun x => 1) fun x => 1) (Sum.elim (fun x => 1) fun x => 1)) (Sum.elim (fun i => (Sum.elim (fun i => (1, 0)) (fun j => (0, 1)) i, 0)) fun j => (0, Sum.elim (fun i => (1, 0)) (fun j => (0, 1)) j)) (fun x => n4 x - 12) U = d
 --> h : … ≤ (∫ (x : R4), d x) - … + …
 have di:Integrable d:=hd ▸ dei _ _ a
 have D v x:dd v U x=_:=ddc s kss v x (ks (x+v)-ks x-ks v) (ks v) (by intro t;/-> ht : ip U g - t✝ * ip (ga n4) g = 0;  h : (1 + 1 - 3 + (1 + 1 - 3) - 3 + 1) * (ip U U - 2 * t✝ * ip U (ga n4) + t✝ ^ 2 * ip (ga n4) (ga n4)) ≤ (∫ (x : R4), d x) - 2 * t✝ * … + t✝ ^ 2 * …;  v x : R4  ⊢ ks (x + t • v) = ks x + t • (ks (x + v) - ks x - ks v) + t ^ 2 • ks v -/ ext<;>simp [ks,n2]<;>ring)
 --> D : ∀ (v x : R4), dd v U x = dd (ks (x + v) - ks x - ks v) u (ks x)
 have L (v x:P):dd v u x=v.1*dd (e3 0) u x+v.2.1*dd (e3 1) u x+v.2.2*dd (e3 2) u x:=by
  simp only [dd,←smul_eq_mul,←map_smul,←map_add];congr 1;/-> ⊢ v = v.1 • e3 0 + v.2.1 • e3 1 + v.2.2 • e3 2 -/ simp [e3]
 have D' v x:=(D v x).trans (L _ _)
 --> D' : ∀ (v x : R4), dd v U x = (ks (x + v) - ks x - ks v).1 * dd (e3 0) u (ks x) + (ks (x + v) - ks x - ks v).2.1 * dd (e3 1) u (ks x) + (ks (x + v) - ks x - ks v).2.2 * dd (e3 2) u (ks x)
 have k3:=ksi (fun x=>4*de (fun _=>1) e3 (fun x=> -2/√(n3 x)) u x+u x*u x) (by unfold de;fun_prop) (fun x=>d x+4*(U x*U x)) (by
  --> ⊢ ∀ (x : R4), 0 < n4 x → n4 x * (4 * de (fun x => 1) e3 (fun x => -2 / √(n3 x)) u (ks x) + u (ks x) * u (ks x)) = d x + 4 * (U x * U x)
  intro x p;simp only [←hd,de,ksn,D',Fin.sum_univ_three];field_simp;simp [U,ks,n4,n2];/-> x : R4;  p : 0 < n4 x  ⊢ (long) -/ ring)
 --> k3 : ∫ (x : R4), d x + 4 * (U x * U x) = π / 4 * ∫ (x : P), 4 * de (fun x => 1) e3 (fun x => -2 / √(n3 x)) u x + u x * u x ∧ (Integrable (fun x => d x + 4 * (U x * U x)) volume → Integrable (fun x => 4 * de (fun x => 1) e3 (fun x => -2 / √(n3 x)) u x + u x * u x) volume)
 have ul:L2 u:=uc.memLp_of_hasCompactSupport k
 have j:=(im a.l a.l).const_mul 4
 --> j : Integrable (fun x => 4 * (U x * U x)) volume
 have k4:=k3.1
 --> k4 : ∫ (x : R4), d x + 4 * (U x * U x) = π / 4 * ∫ (x : P), 4 * de (fun x => 1) e3 (fun x => -2 / √(n3 x)) u x + u x * u x
 rw [integral_add di j,integral_add ((integrable_add_iff_integrable_left' (im ul ul)).1 (k3.2 (di.add j))) (im ul ul),integral_const_mul,integral_const_mul] at k4
 --> k4 : (∫ (a : R4), d a) + 4 * ∫ (a : R4), U a * U a = π / 4 * ((4 * ∫ (a : P), de (fun x => 1) e3 (fun x => -2 / √(n3 x)) u a) + ∫ (a : P), u a * u a)
 have z:0≤ ip u hy^2/ip hy hy-2*t*ip u hy+t^2*ip hy hy:=(by positivity:0≤(ip u hy-t*ip hy hy)^2/ip hy hy).trans_eq (by field_simp;/-> ⊢ (ip u hy - t * ip hy hy) ^ 2 = ip u hy * (ip u hy - t * ip hy hy * 2) + t ^ 2 * ip hy hy ^ 2 -/ ring)
 apply le_of_mul_le_mul_left _ pi_pos
 --> ⊢ π * (-1 / 4 * ip u u) ≤ π * (QQ (fun x => 1) e3 (fun x => -2 / √(n3 x)) u + 3 / 4 / ip hy hy * ip u hy ^ 2)
 have z:=mul_nonneg pi_pos.le z
 --> z : 0 ≤ π * (ip u hy ^ 2 / ip hy hy - 2 * t * ip u hy + t ^ 2 * ip hy hy)
 unfold ip at h z ⊢;unfold QQ
 --> h : (1 + 1 - 3 + (1 + 1 - 3) - 3 + 1) * (((∫ (x : R4), U x * U x) - 2 * t * ∫ (x : R4), U x * ga n4 x) + t ^ 2 * ∫ (x : R4), ga n4 x * ga n4 x) ≤ (∫ (x : R4), d x) - 2 * t * ((-4 * ∫ (x : R4), U x * ga n4 x) - 3 * (π / 4 * ∫ (x : P), u x * hy x)) + t ^ 2 * ((-4 * ∫ (x : R4), ga n4 x * ga n4 x) - …)
 --> z : 0 ≤ π * ((((∫ (x : P), u x * hy x) ^ 2 / ∫ (x : P), hy x * hy x) - 2 * t * ∫ (x : P), u x * hy x) + t ^ 2 * ∫ (x : P), hy x * hy x)
 --> ⊢ π * (-1 / 4 * ∫ (x : P), u x * u x) ≤ π * ((∫ (x : P), de (fun x => 1) e3 (fun x => -2 / √(n3 x)) u x) + (3 / 4 / ∫ (x : P), hy x * hy x) * (∫ (x : P), u x * hy x) ^ 2)
 linear_combination h+k4+3/4*z
open Numerics (kap cp)
abbrev Y:=P×P×P
abbrev S6:=Fin 6→ℝ
def ed (y:Y):Fin 6→P:=![y.1,y.2.1,y.2.2,y.1-y.2.1,y.1-y.2.2,y.2.1-y.2.2]
def qq (a:S6) (y:Y):=∑e,a e*n3 (ed y e)
def DD (a:S6):=Numerics.det (a 0) (a 1) (a 2) (a 3) (a 4) (a 5)
def pp (a:S6):S6:=![a 1*a 2 + a 1*a 4 + a 1*a 5 + a 2*a 3 + a 2*a 5 + a 3*a 4 + a 3*a 5 + a 4*a 5,a 0*a 2 + a 0*a 4 + a 0*a 5 + a 2*a 3 + a 2*a 4 + a 3*a 4 + a 3*a 5 + a 4*a 5,a 0*a 1 + a 0*a 3 + a 0*a 5 + a 1*a 3 + a 1*a 4 + a 3*a 4 + a 3*a 5 + a 4*a 5,a 0*a 2 + a 0*a 4 + a 0*a 5 + a 1*a 2 + a 1*a 4 + a 1*a 5 + a 2*a 4 + a 2*a 5,a 0*a 1 + a 0*a 3 + a 0*a 5 + a 1*a 2 + a 1*a 3 + a 1*a 5 + a 2*a 3 + a 2*a 5,a 0*a 1 + a 0*a 2 + a 0*a 3 + a 0*a 4 + a 1*a 3 + a 1*a 4 + a 2*a 3 + a 2*a 4]
def mm (a:S6):Fin 6→S6:=![![0,a 2 + a 4 + a 5,a 1 + a 3 + a 5,a 2 + a 4 + a 5,a 1 + a 3 + a 5,a 1 + a 2 + a 3 + a 4],![a 2 + a 4 + a 5,0,a 0 + a 3 + a 4,a 2 + a 4 + a 5,a 0 + a 2 + a 3 + a 5,a 0 + a 3 + a 4],![a 1 + a 3 + a 5,a 0 + a 3 + a 4,0,a 0 + a 1 + a 4 + a 5,a 1 + a 3 + a 5,a 0 + a 3 + a 4],![a 2 + a 4 + a 5,a 2 + a 4 + a 5,a 0 + a 1 + a 4 + a 5,0,a 0 + a 1 + a 2,a 0 + a 1 + a 2],![a 1 + a 3 + a 5,a 0 + a 2 + a 3 + a 5,a 1 + a 3 + a 5,a 0 + a 1 + a 2,0,a 0 + a 1 + a 2],![a 1 + a 2 + a 3 + a 4,a 0 + a 3 + a 4,a 0 + a 3 + a 4,a 0 + a 1 + a 2,a 0 + a 1 + a 2,0]]
def cc (a:S6):Fin 6→S6:=![![a 1*a 2 + a 1*a 4 + a 1*a 5 + a 2*a 3 + a 2*a 5 + a 3*a 4 + a 3*a 5 + a 4*a 5,a 2*a 3 + a 3*a 4 + a 3*a 5 + a 4*a 5,a 1*a 4 + a 3*a 4 + a 3*a 5 + a 4*a 5,a 1*a 2 + a 1*a 4 + a 1*a 5 + a 2*a 5,a 1*a 2 + a 1*a 5 + a 2*a 3 + a 2*a 5,-a 1*a 4 + a 2*a 3],![a 2*a 3 + a 3*a 4 + a 3*a 5 + a 4*a 5,a 0*a 2 + a 0*a 4 + a 0*a 5 + a 2*a 3 + a 2*a 4 + a 3*a 4 + a 3*a 5 + a 4*a 5,a 0*a 5 + a 3*a 4 + a 3*a 5 + a 4*a 5,-a 0*a 2 - a 0*a 4 - a 0*a 5 - a 2*a 4,-a 0*a 5 + a 2*a 3,a 0*a 2 + a 0*a 4 + a 2*a 3 + a 2*a 4],![a 1*a 4 + a 3*a 4 + a 3*a 5 + a 4*a 5,a 0*a 5 + a 3*a 4 + a 3*a 5 + a 4*a 5,a 0*a 1 + a 0*a 3 + a 0*a 5 + a 1*a 3 + a 1*a 4 + a 3*a 4 + a 3*a 5 + a 4*a 5,-a 0*a 5 + a 1*a 4,-a 0*a 1 - a 0*a 3 - a 0*a 5 - a 1*a 3,-a 0*a 1 - a 0*a 3 - a 1*a 3 - a 1*a 4],![a 1*a 2 + a 1*a 4 + a 1*a 5 + a 2*a 5,-a 0*a 2 - a 0*a 4 - a 0*a 5 - a 2*a 4,-a 0*a 5 + a 1*a 4,a 0*a 2 + a 0*a 4 + a 0*a 5 + a 1*a 2 + a 1*a 4 + a 1*a 5 + a 2*a 4 + a 2*a 5,a 0*a 5 + a 1*a 2 + a 1*a 5 + a 2*a 5,-a 0*a 2 - a 0*a 4 - a 1*a 4 - a 2*a 4],![a 1*a 2 + a 1*a 5 + a 2*a 3 + a 2*a 5,-a 0*a 5 + a 2*a 3,-a 0*a 1 - a 0*a 3 - a 0*a 5 - a 1*a 3,a 0*a 5 + a 1*a 2 + a 1*a 5 + a 2*a 5,a 0*a 1 + a 0*a 3 + a 0*a 5 + a 1*a 2 + a 1*a 3 + a 1*a 5 + a 2*a 3 + a 2*a 5,a 0*a 1 + a 0*a 3 + a 1*a 3 + a 2*a 3],![-a 1*a 4 + a 2*a 3,a 0*a 2 + a 0*a 4 + a 2*a 3 + a 2*a 4,-a 0*a 1 - a 0*a 3 - a 1*a 3 - a 1*a 4,-a 0*a 2 - a 0*a 4 - a 1*a 4 - a 2*a 4,a 0*a 1 + a 0*a 3 + a 1*a 3 + a 2*a 3,a 0*a 1 + a 0*a 2 + a 0*a 3 + a 0*a 4 + a 1*a 3 + a 1*a 4 + a 2*a 3 + a 2*a 4]]
def bb (a:S6):S6:=![Numerics.bb0 (a 0) (a 1) (a 2) (a 3) (a 4) (a 5),Numerics.bb1 (a 0) (a 1) (a 2) (a 3) (a 4) (a 5),Numerics.bb2 (a 0) (a 1) (a 2) (a 3) (a 4) (a 5),Numerics.bb3 (a 0) (a 1) (a 2) (a 3) (a 4) (a 5),Numerics.bb4 (a 0) (a 1) (a 2) (a 3) (a 4) (a 5),Numerics.bb5 (a 0) (a 1) (a 2) (a 3) (a 4) (a 5)]
def pe:Fin 6→Fin 6→Fin 6:=![![0,1,2,3,4,5],![0,2,1,4,3,5],![1,0,2,3,5,4],![1,2,0,5,3,4],![2,0,1,4,5,3],![2,1,0,5,4,3]]
def py (g:Fin 6) (y:Y):Y:=![(y.1,y.2.1,y.2.2),(y.1,y.2.2,y.2.1),(y.2.1,y.1,y.2.2),(y.2.2,y.1,y.2.1),(y.2.1,y.2.2,y.1),(y.2.2,y.2.1,y.1)] g
def mu:Fin 6→Fin 6→Fin 6:=![![0,1,2,3,4,5],![1,0,3,2,5,4],![2,4,0,5,1,3],![3,5,1,4,0,2],![4,2,5,0,3,1],![5,3,4,1,2,0]]
instance:(volume:Measure P).IsAddHaarMeasure:=haarP
instance:(volume:Measure (P×P)).IsAddHaarMeasure:=haarP
instance:(volume:Measure Y).IsAddHaarMeasure:=haarP
def ta (a:S6):=Numerics.tau (a 0) (a 1) (a 2) (a 3) (a 4) (a 5)
def PD (a:S6):=0<Numerics.mi1 (a 0) (a 1) (a 2) (a 3) (a 4) (a 5)∧0<Numerics.mi2 (a 0) (a 1) (a 2) (a 3) (a 4) (a 5)∧0<DD a
def NZ (a:S6):=Numerics.nz (a 0) (a 1) (a 2) (a 3) (a 4) (a 5)≠0
def dt (a b:S6):=∑e,a e*b e
def un (e:Fin 6):S6:=fun f=>if f=e then 1 else 0
lemma n3p x:0≤n3 x:=by unfold n3;positivity
@[fun_prop] lemma edt e:TG fun y=>n3 (ed y e):=by fin_cases e<;>simp [ed,n3]<;>fun_prop
lemma qt a:TG (qq a):=by unfold qq;simp only [Fin.sum_univ_six];simp [ed,n3];fun_prop
lemma qa a b y:qq (a+b) y=qq a y+qq b y:=by simp [qq,add_mul,Finset.sum_add_distrib]
lemma qs (t:ℝ) a y:qq (t•a) y=t*qq a y:=by simp [qq,Finset.mul_sum,mul_assoc]
lemma qu e y:qq (un e) y=n3 (ed y e):=by simp [qq,un]
lemma chol {a} (h:PD a):∃x y z k l m:ℝ,0<x∧0<y∧0<z∧x*y*z=DD a∧∀r,qq a r=x*n3 r.1+y*n3 (r.2.1-k•r.1)+z*n3 (r.2.2-(l•r.1+m•r.2.1)):=by
 obtain ⟨p,q,d⟩:=h
 --> p : 0 < Numerics.mi1 (a 0) (a 1) (a 2) (a 3) (a 4) (a 5)
 --> q : 0 < Numerics.mi2 (a 0) (a 1) (a 2) (a 3) (a 4) (a 5);  d : 0 < DD a
 generalize hu:Numerics.mi1 (a 0) (a 1) (a 2) (a 3) (a 4) (a 5)=u at p
 --> u : ℝ;  hu : Numerics.mi1 (a 0) (a 1) (a 2) (a 3) (a 4) (a 5) = u;  p : 0 < u
 generalize hv:Numerics.mi2 (a 0) (a 1) (a 2) (a 3) (a 4) (a 5)=v at q
 --> v : ℝ;  hv : Numerics.mi2 (a 0) (a 1) (a 2) (a 3) (a 4) (a 5) = v;  q : 0 < v
 have e2:a 2=u-a 4-a 5:=by rw [←hu,Numerics.mi1];/-> ⊢ a 2 = a 2 + a 4 + a 5 - a 4 - a 5 -/ ring
 have e1:a 1=(v+a 5^2)/u-a 3-a 5:=by rw [←hv,Numerics.mi2,e2];field_simp;/-> ⊢ a 1 * u = a 1 * (u - a 4 - a 5 + a 4 + a 5) + (u - a 4 - a 5) * (a 3 + a 5) + a 3 * (a 4 + a 5) + a 4 * a 5 + a 5 ^ 2 - u * a 3 - u * a 5 -/ ring
 refine ⟨DD a/v,v/u,u,(a 3*u+a 4*a 5)/v,a 4/u,a 5/u,by positivity,by positivity,p,by field_simp,fun r=>?_⟩
 --> r : Y
 --> ⊢ qq a r = DD a / v * n3 r.1 + v / u * n3 (r.2.1 - ((a 3 * u + a 4 * a 5) / v) • r.1) + u * n3 (r.2.2 - ((a 4 / u) • r.1 + (a 5 / u) • r.2.1))
 simp [qq,Fin.sum_univ_six,ed,n3,DD,Numerics.det,e1,e2];field_simp;ring
lemma PD.ev {a} (h:PD a) (b:S6):∀ᶠt:ℝ in 𝓝 0,PD (a+t•b):=by
 have o:IsOpen {a|PD a}:=by
  unfold PD DD Numerics.mi1 Numerics.mi2 Numerics.det
  --> ⊢ IsOpen {a | 0 < a 2 + a 4 + a 5 ∧ 0 < a 1 * (a 2 + a 4 + a 5) + a 2 * (a 3 + a 5) + a 3 * (a 4 + a 5) + a 4 * a 5 ∧ 0 < a 0 * (a 1 * (a 2 + a 4 + a 5) + a 2 * (a 3 + a 5) + a 3 * (a 4 + a 5) + a 4 * a 5) + a 1 * (a 2 * (a 3 + a 4) + a 3 * (a 4 + a 5) + a 4 * a 5) + a 2 * (a 3 * (a 4 + a 5) + a 4 * a 5)}
  refine IsOpen.and ?_ (IsOpen.and ?_ ?_)<;>apply isOpen_lt<;>fun_prop
 exact ((by fun_prop:Continuous fun t:ℝ=>a+t•b).tendsto' 0 a (by simp)).eventually (o.mem_nhds h)
lemma PD.co {a} (h:PD a):Co (qq a):=by
 obtain ⟨t,p,h⟩:=(h.ev ![-1,-1,-1,0,0,0]).exists_gt
 --> t : ℝ;  p : 0 < t;  h : PD (a + t • ![-1, -1, -1, 0, 0, 0])
 obtain ⟨x,y,z,k,l,m,_,_,_,-,e⟩:=chol h
 --> x y z k l m : ℝ;  left✝² : 0 < x;  left✝¹ : 0 < y;  left✝ : 0 < z
 --> e : ∀ (r : Y), qq (a + t • ![-1, -1, -1, 0, 0, 0]) r = x * n3 r.1 + y * n3 (r.2.1 - k • r.1) + z * n3 (r.2.2 - (l • r.1 + m • r.2.1))
 refine ⟨qt a,t,p,fun r=>?_⟩
 --> r : Y  ⊢ t * ‖r‖ ^ 2 ≤ qq a r
 have j:0≤qq _ r:=le_of_le_of_eq (by unfold n3;positivity) (e r).symm
 --> j : 0 ≤ qq (a + t • ![-1, -1, -1, 0, 0, 0]) r
 have n (x:P):‖x‖^2≤n3 x:=by
  have a:=npr x;have b:=npr x.2;simp only [norm_eq_abs,sq_abs] at a b;unfold n3;/-> h✝ : PD a✝;  h : PD (a✝ + t • ![-1, -1, -1, 0, 0, 0]);  e : ∀ (r : Y), qq (a✝ + t • ![-1, -1, -1, 0, 0, 0]) r = …;  j : 0 ≤ qq (a✝ + t • ![-1, -1, -1, 0, 0, 0]) r;  a : ‖x‖ ^ 2 ≤ x.1 ^ 2 + ‖x.2‖ ^ 2;  b : ‖x.2‖ ^ 2 ≤ x.2.1 ^ 2 + x.2.2 ^ 2  ⊢ ‖x‖ ^ 2 ≤ x.1 ^ 2 + x.2.1 ^ 2 + x.2.2 ^ 2 -/ linarith
 rw [qa,qs,qq.eq_1 ![-1,-1,-1,0,0,0]] at j
 --> j : 0 ≤ qq a r + t * ∑ e, ![-1, -1, -1, 0, 0, 0] e * n3 (ed r e)
 simp [Fin.sum_univ_six,ed] at j
 --> j : 0 ≤ qq a r + t * (-n3 r.1 + -n3 r.2.1 + -n3 r.2.2)
 nlinarith [npr r,npr r.2,n r.1,n r.2.1,n r.2.2]
def C0:=√π^9
lemma C0p:0<C0:=by unfold C0;/-> ⊢ 0 < √π ^ 9 -/ positivity
lemma cpp:0<cp:=by unfold cp;positivity
lemma g0 {a} (h:PD a):∫y,ga (qq a) y=C0/(DD a*√(DD a)):=by
 have i:Integrable (ga (qq a)):=by
  obtain ⟨t,e,p,b⟩:=h.co
  --> t : TG (qq a);  e : ℝ;  p : e > 0;  b : ∀ (x : Y), e * ‖x‖ ^ 2 ≤ qq a x
  have l:=Co.l (q:=fun x=>(1/2)*qq a x) (p:=fun _=>1) ⟨by fun_prop,e/2,by positivity,fun x=>by linarith [b x]⟩ (by fun_prop)
  --> l : L2 fun x => 1 * ga (fun x => 1 / 2 * qq a x) x
  refine (im l l).congr (ae_of_all _ fun x=>?_);simp [ga,←exp_add];/-> x : Y  ⊢ -(2⁻¹ * qq a x) + -(2⁻¹ * qq a x) = -qq a x -/ ring
 obtain ⟨x,y,z,k,l,m,px,py,pz,d,e⟩:=chol h
 --> x y z k l m : ℝ;  px : 0 < x;  py : 0 < y;  pz : 0 < z;  d : x * y * z = DD a
 --> e : ∀ (r : Y), qq a r = x * n3 r.1 + y * n3 (r.2.1 - k • r.1) + z * n3 (r.2.2 - (l • r.1 + m • r.2.1))
 have g (x:ℝ):∫r:P,exp (-(x*n3 r))=√(π/x)^3:=by
  rw [pow_three,←integral_gaussian,←integral_prod_mul,←integral_prod_mul];congr 1;ext r;simp [←exp_add,n3];/-> r : P  ⊢ -(x * (r.1 ^ 2 + r.2.1 ^ 2 + r.2.2 ^ 2)) = -(x * r.1 ^ 2) + (-(x * r.2.1 ^ 2) + -(x * r.2.2 ^ 2)) -/ ring
 have g' (x:ℝ) (b:P):∫r:P,exp (-(x*n3 (r-b)))=√(π/x)^3:=(integral_sub_right_eq_self (fun r=>exp (-(x*n3 r))) b).trans (g x)
 refine (integral_prod _ i).trans ((integral_congr_ae (i.prod_right_ae.mono fun r j=>integral_prod _ j)).trans ?_)
 --> ⊢ ∫ (a_1 : P), ∫ (x : P), ∫ (y : P), ga (qq a) (a_1, x, y) ∂volume ∂volume = C0 / (DD a * √(DD a))
 simp only [ga,e,neg_add,exp_add,integral_const_mul,integral_mul_const,g',g]
 --> ⊢ √(π / x) ^ 3 * √(π / y) ^ 3 * √(π / z) ^ 3 = C0 / (DD a * √(DD a))
 rw [show DD a*√(DD a)=√(DD a)^3 by rw [pow_succ,sq_sqrt h.2.2.le],←d,sqrt_mul (by positivity),sqrt_mul px.le]
 --> ⊢ √(π / x) ^ 3 * √(π / y) ^ 3 * √(π / z) ^ 3 = C0 / (√x * √y * √z) ^ 3
 simp only [sqrt_div pi_pos.le,C0];/-> ⊢ (√π / √x) ^ 3 * (√π / √y) ^ 3 * (√π / √z) ^ 3 = √π ^ 9 / (√x * √y * √z) ^ 3 -/ ring
lemma Du a (t:ℝ) e:DD (a+t•un e)=DD a+t*pp a e:=by fin_cases e<;>simp [DD,Numerics.det,un,pp]<;>ring
lemma pu a (t:ℝ) e f:pp (a+t•un f) e=pp a e+t*mm a e f:=by fin_cases e<;>fin_cases f<;>simp [un,pp,mm]<;>ring
lemma c2 a e f:cc a e f^2=pp a e*pp a f-DD a*mm a e f:=by fin_cases e<;>fin_cases f<;>simp [cc,pp,mm,DD,Numerics.det]<;>ring
lemma PD.p {a} (h:PD a) e:0<pp a e:=by
 obtain ⟨u,v,d⟩:=h
 --> u : 0 < Numerics.mi1 (a 0) (a 1) (a 2) (a 3) (a 4) (a 5)
 --> v : 0 < Numerics.mi2 (a 0) (a 1) (a 2) (a 3) (a 4) (a 5);  d : 0 < DD a
 have p:0<pp a 0:=v.trans_eq (by simp [pp,Numerics.mi2];/-> ⊢ a 1 * (a 2 + a 4 + a 5) + a 2 * (a 3 + a 5) + a 3 * (a 4 + a 5) = a 1 * a 2 + a 1 * a 4 + a 1 * a 5 + a 2 * a 3 + a 2 * a 5 + a 3 * a 4 + a 3 * a 5 -/ ring)
 have k (x:ℝ):0<pp a 0+x^2:=by positivity
 by_cases z:e=0
 --> z : e = 0
 · rwa [z]
 --> z : ¬e = 0
 have m:0< mm a 0 e:=by
  have k1:=k (a 5);have k2:=k (a 2+a 4)
  --> k1 : 0 < pp a 0 + a 5 ^ 2;  k2 : 0 < pp a 0 + (a 2 + a 4) ^ 2
  simp [pp] at k1 k2;unfold Numerics.mi1 at u
  --> u : 0 < a 2 + a 4 + a 5
  --> k1 : 0 < a 1 * a 2 + a 1 * a 4 + a 1 * a 5 + a 2 * a 3 + a 2 * a 5 + a 3 * a 4 + a 3 * a 5 + a 4 * a 5 + a 5 ^ 2
  --> k2 : 0 < a 1 * a 2 + a 1 * a 4 + a 1 * a 5 + a 2 * a 3 + a 2 * a 5 + a 3 * a 4 + a 3 * a 5 + a 4 * a 5 + (a 2 + a 4) ^ 2
  refine pos_of_mul_pos_right (a:=a 2+a 4+a 5) ?_ u.le
  --> ⊢ 0 < (a 2 + a 4 + a 5) * mm a 0 e
  have:=mul_pos u u
  --> this : 0 < (a 2 + a 4 + a 5) * (a 2 + a 4 + a 5)
  fin_cases e
  --> z : ¬(fun i => i) ⟨0, ⋯⟩ = 0  ⊢ 0 < (a 2 + a 4 + a 5) * mm a 0 ((fun i => i) ⟨0, ⋯⟩)
  · exact (z rfl).elim
  --> z : ¬(fun i => i) ⟨1, ⋯⟩ = 0  ⊢ 0 < (a 2 + a 4 + a 5) * mm a 0 ((fun i => i) ⟨1, ⋯⟩)
  all_goals simp [mm,-mul_self_pos];linarith
 nlinarith [c2 a 0 e,mul_pos d m,sq_nonneg (cc a 0 e)]
lemma PD.u {a} (h:PD a) (t:ℝ) e:PD (a+t^2•un e):=by
 have p:=h.p e
 --> p : 0 < pp a e
 obtain ⟨u,v,d⟩:=h
 --> u : 0 < Numerics.mi1 (a 0) (a 1) (a 2) (a 3) (a 4) (a 5)
 --> v : 0 < Numerics.mi2 (a 0) (a 1) (a 2) (a 3) (a 4) (a 5);  d : 0 < DD a
 unfold Numerics.mi1 at u;unfold Numerics.mi2 at v
 --> u : 0 < a 2 + a 4 + a 5
 --> v : 0 < a 1 * (a 2 + a 4 + a 5) + a 2 * (a 3 + a 5) + a 3 * (a 4 + a 5) + a 4 * a 5
 have x:0<a 1+a 3+a 5:=by nlinarith [sq_nonneg (a 5)]
 have y:0<a 1+a 2+a 3+a 4:=by nlinarith [sq_nonneg (a 2+a 4)]
 have s:=sq_nonneg t
 --> s : 0 ≤ t ^ 2
 refine ⟨?_,?_,by rw [Du];positivity⟩<;>fin_cases e<;>simp [Numerics.mi1,Numerics.mi2,un]<;>linarith [mul_nonneg s u.le,mul_nonneg s x.le,mul_nonneg s y.le]
lemma PD.m {a} (h:PD a) e f:0≤ mm a e f:=by
 by_contra! n
 --> n : mm a e f < 0  ⊢ False
 have k:=(h.u √(pp a e/(-mm a e f)) f).p e
 --> k : 0 < pp (a + √(pp a e / -mm a e f) ^ 2 • un f) e
 rw [pu,sq_sqrt (div_nonneg (h.p e).le (by linarith)),div_neg,neg_mul,div_mul_cancel₀ _ n.ne] at k;/-> k : 0 < pp a e + -pp a e -/ linarith
def ri (e:Fin 6) (y:Y):=(√(n3 (ed y e)))⁻¹
lemma rip e y:0≤ri e y:=by unfold ri;/-> ⊢ 0 ≤ (√(n3 (ed y e)))⁻¹ -/ positivity
lemma rim e:Measurable (ri e):=(edt e).1.continuous.sqrt.measurable.inv
lemma eda e:∀ᵐy:Y,0<n3 (ed y e):=by
 let L:Y→ₗ[ℝ]ℝ:=⟨⟨fun y=>(ed y e).1,by intros;fin_cases e<;>simp [ed]<;>ring⟩,by intros;/-> m✝ : ℝ;  x✝ : Y  ⊢ { toFun := fun y => (ed y e).1, map_add' := ⋯ }.toFun (m✝ • x✝) = (RingHom.id ℝ) m✝ • { toFun := fun y => (ed y e).1, map_add' := ⋯ }.toFun x✝ -/ fin_cases e<;>simp [ed]<;>ring⟩
 have z:=Measure.addHaar_submodule volume L.ker (fun h=>by
  --> h : L.ker = ⊤  ⊢ False
  have:(((1,0),(2,0),(3,0)):Y)∈L.ker:=by rw [h];/-> ⊢ ((1, 0), (2, 0), 3, 0) ∈ ⊤ -/ trivial
  change (ed _ e).1=0 at this
  --> this : (ed ((1, 0), (2, 0), 3, 0) e).1 = 0
  fin_cases e<;>norm_num [ed] at this)
 --> z : volume ↑L.ker = 0
 filter_upwards [measure_eq_zero_iff_ae_notMem.1 z] with y (h:(ed y e).1≠0)
 --> y : Y;  h : (ed y e).1 ≠ 0
 unfold n3;/-> ⊢ 0 < (ed y e).1 ^ 2 + (ed y e).2.1 ^ 2 + (ed y e).2.2 ^ 2 -/ positivity
lemma trf {a} (e) (W:Y→ℝ) (m:Measurable W) (p:∀y,0≤W y) (f F:ℝ→ℝ) (l:ℝ) (h:∀t:ℝ,∫y,W y*ga (qq (a+t^2•un e)) y=f t) (fp:∀t,0<f t) (d:∀t,HasDerivAt F (f t) t) (z:F 0=0) (T:Tendsto F atTop (𝓝 l)):∫y,W y*ri e y*ga (qq a) y=cp*l:=by
 have E (t:ℝ) y:W y*ga (qq (a+t^2•un e)) y=W y*exp (-qq a y)*exp (-n3 (ed y e)*t^2):=by rw [ga,qa,qs,qu,mul_assoc,←exp_add];congr 2;/-> ⊢ -(qq a y + t ^ 2 * n3 (ed y e)) = -qq a y + -n3 (ed y e) * t ^ 2 -/ ring
 simp only [E] at h
 --> h : ∀ (t : ℝ), ∫ (y : Y), W y * rexp (-qq a y) * rexp (-n3 (ed y e) * t ^ 2) = f t
 have m1:=(qt a).1.continuous.measurable;have m2:=(edt e).1.continuous.measurable
 --> m1 : Measurable (qq a);  m2 : Measurable fun y => n3 (ed y e)
 have i:Integrable (fun x:ℝ×Y=>W x.2*exp (-qq a x.2)*exp (-n3 (ed x.2 e)*x.1^2)) ((volume.restrict (Ioi 0)).prod volume):=by
  refine (integrable_prod_iff (Measurable.aestronglyMeasurable ?_)).2 ⟨ae_of_all _ fun t=>.of_integral_ne_zero ((h t).trans_ne (fp t).ne'),?_⟩
  --> ⊢ Measurable fun x => W x.2 * rexp (-qq a x.2) * rexp (-n3 (ed x.2 e) * x.1 ^ 2)
  · exact Measurable.mul (by fun_prop) ((m2.comp measurable_snd).neg.mul (measurable_fst.pow_const 2)).exp
  --> ⊢ Integrable (fun x => ∫ (y : Y), ‖W (x, y).2 * rexp (-qq a (x, y).2) * rexp (-n3 (ed (x, y).2 e) * (x, y).1 ^ 2)‖) (volume.restrict (Ioi 0))
  simp only [norm_eq_abs,abs_mul,abs_exp,abs_of_nonneg (p _),h]
  --> ⊢ Integrable (fun x => f x) (volume.restrict (Ioi 0))
  exact integrableOn_Ioi_deriv_of_nonneg' (fun t _=>d t) (fun t _=>(fp t).le) T
 have j:=(integral_prod _ i).symm.trans (integral_prod_symm _ i)
 --> j : ∫ (x : ℝ) in Ioi 0, ∫ (y : Y), W (x, y).2 * rexp (-qq a (x, y).2) * rexp (-n3 (ed (x, y).2 e) * (x, y).1 ^ 2) = ∫ (y : Y), ∫ (x : ℝ) in Ioi 0, W (x, y).2 * rexp (-qq a (x, y).2) * rexp (-n3 (ed (x, y).2 e) * (x, y).1 ^ 2)
 simp only [h,integral_const_mul,integral_gaussian_Ioi] at j
 --> j : ∫ (x : ℝ) in Ioi 0, f x = ∫ (y : Y), W y * rexp (-qq a y) * (√(π / n3 (ed y e)) / 2)
 rw [integral_Ioi_of_hasDerivAt_of_nonneg' (fun t _=>d t) (fun t _=>(fp t).le) T,z,sub_zero] at j
 --> j : l = ∫ (y : Y), W y * rexp (-qq a y) * (√(π / n3 (ed y e)) / 2)
 rw [j,←integral_const_mul];congr 1;ext y;rw [sqrt_div pi_pos.le,ri,cp,ga];/-> y : Y  ⊢ W y * (√(n3 (ed y e)))⁻¹ * rexp (-qq a y) = 2 / √π * (W y * rexp (-qq a y) * (√π / √(n3 (ed y e)) / 2)) -/ field_simp
lemma sd {D p:ℝ} (d:0<D) (h:0<p) (t:ℝ):HasDerivAt (fun t=>t/√(D+t^2*p)) (D/((D+t^2*p)*√(D+t^2*p))) t:=by
 have q:0<D+t^2*p:=by positivity
 refine ((hasDerivAt_id' t).fun_div ((((hasDerivAt_pow 2 t).mul_const p).const_add D).sqrt q.ne') (by positivity)).congr_deriv ?_
 --> ⊢ (1 * √(D + t ^ 2 * p) - t * (↑2 * t ^ (2 - 1) * p / (2 * √(D + t ^ 2 * p)))) / √(D + t ^ 2 * p) ^ 2 = D / …
 have s:=sq_sqrt q.le;have:=sqrt_pos.2 q
 --> s : √(D + t ^ 2 * p) ^ 2 = D + t ^ 2 * p;  this : 0 < √(D + t ^ 2 * p)
 generalize √(D+t^2*p)=r at *;norm_num;field_simp;rw [s];/-> r : ℝ;  s : r ^ 2 = D + t ^ 2 * p;  this : 0 < r  ⊢ (D + t ^ 2 * p - t ^ 2 * p) * (D + t ^ 2 * p) = (D + t ^ 2 * p) * D -/ ring
lemma sl {D p:ℝ} (d:0<D) (h:0<p):Tendsto (fun t=>t/√(D+t^2*p)) atTop (𝓝 (√p)⁻¹):=by
 have k:=(((tendsto_const_nhds (x:=D)).div_atTop (tendsto_pow_atTop two_ne_zero)).add_const p).sqrt.inv₀ (by positivity)
 rw [zero_add] at k
 refine k.congr' ((eventually_gt_atTop 0).mono fun t q=>?_)
 beta_reduce;rw [show D/t^2+p=(D+t^2*p)/t^2 by field_simp,sqrt_div (by positivity),sqrt_sq q.le,inv_div]
lemma g1 {a} (h:PD a) e:∫y,ri e y*ga (qq a) y=C0*cp/(DD a*√(pp a e)):=by
 have d:=h.2.2;have p:=h.p e;have:=C0p
 --> d : 0 < DD a;  p : 0 < pp a e;  this : 0 < C0
 have k:=trf (a:=a) e (fun _=>1) (by fun_prop) (by simp) _ _ _ (fun t=>by simp only [one_mul];rw [g0 (h.u t e),Du];field_simp) (fun t=>by positivity) (fun t=>(sd d p t).const_mul (C0/DD a)) (by simp) ((sl d p).const_mul _)
 --> k : ∫ (y : Y), 1 * ri e y * ga (qq a) y = cp * (C0 / DD a * (√(pp a e))⁻¹)
 simp only [one_mul] at k;rw [k];/-> k : ∫ (y : Y), ri e y * ga (qq a) y = cp * (C0 / DD a * (√(pp a e))⁻¹)  ⊢ cp * (C0 / DD a * (√(pp a e))⁻¹) = C0 * cp / (DD a * √(pp a e)) -/ ring
lemma g2 {a} (h:PD a) e f (n:cc a e f≠0):∫y,ri e y*ri f y*ga (qq a) y=C0*cp*cp/√(DD a)*Numerics.asn (cc a e f) (√(pp a e)*√(pp a f)):=by
 have d:=h.2.2;have p:=h.p e;have q:=h.p f;have m:=h.m e f;have:=C0p;have:=cpp
 --> d : 0 < DD a;  p : 0 < pp a e;  q : 0 < pp a f;  m : 0 ≤ mm a e f;  this✝ : 0 < C0;  this : 0 < cp
 let k:=cc a e f/√(pp a e)
 refine (trf (a:=a) f (ri e) (rim e) (rip e) (fun t=>C0*cp/((DD a+t^2*pp a f)*√(pp a e+t^2*mm a e f))) _ _ (fun t=>by rw [g1 (h.u t f),Du,pu]) (fun t=>by positivity) (fun t=>?_) (by simp) (((sl d q).const_mul k).arcsin.const_mul (C0*cp/√(DD a)/cc a e f))).trans (by simp only [k,Numerics.asn];/-> ⊢ cp * (C0 * cp / √(DD a) / cc a e f * arcsin (cc a e f / √(pp a e) * (√(pp a f))⁻¹)) = C0 * cp * cp / √(DD a) * (arcsin (cc a e f / (√(pp a e) * √(pp a f))) / cc a e f) -/ ring_nf)
 --> t : ℝ
 --> ⊢ HasDerivAt (fun x => C0 * cp / √(DD a) / cc a e f * arcsin (k * (x / √(DD a + x ^ 2 * pp a f)))) (C0 * cp / ((DD a + t ^ 2 * pp a f) * √(pp a e + t ^ 2 * mm a e f))) t
 have E:1-(k*(t/√(DD a+t^2*pp a f)))^2=DD a*(pp a e+t^2*mm a e f)/(pp a e*(DD a+t^2*pp a f)):=by
  simp (disch:=positivity) only [k,mul_pow,div_pow,sq_sqrt,c2];field_simp;/-> ⊢ pp a e * (DD a + pp a f * t ^ 2) - (pp a e * pp a f - DD a * mm a e f) * t ^ 2 = DD a * (pp a e + mm a e f * t ^ 2) -/ ring
 have o:0<1-(k*(t/√(DD a+t^2*pp a f)))^2:=by rw [E];/-> ⊢ 0 < DD a * (pp a e + t ^ 2 * mm a e f) / (pp a e * (DD a + t ^ 2 * pp a f)) -/ positivity
 refine (((hasDerivAt_arcsin (by intro z;rw [z] at o;norm_num at o) (by intro z;rw [z] at o;norm_num at o)).comp t ((sd d q t).const_mul k)).const_mul _).congr_deriv ?_
 --> ⊢ C0 * cp / √(DD a) / cc a e f * (1 / √(1 - (k * (t / √(DD a + t ^ 2 * pp a f))) ^ 2) * (k * (DD a / ((DD a + t ^ 2 * pp a f) * √(DD a + t ^ 2 * pp a f))))) = C0 * cp / …
 rw [E,sqrt_div (by positivity),sqrt_mul d.le,sqrt_mul p.le];simp only [k];field_simp;/-> ⊢ DD a = √(DD a) ^ 2 -/ rw [sq_sqrt d.le]
def HI (f:Y→ℝ) (v:ℝ):=Integrable f∧∫y,f y=v
lemma HI.add {f g a b} (h:HI f a) (k:HI g b):HI (fun y=>f y+g y) (a+b):=⟨h.1.add k.1,by rw [integral_add h.1 k.1,h.2,k.2]⟩
lemma HI.mul {f a} (h:HI f a) (c:ℝ):HI (fun y=>c*f y) (c*a):=⟨h.1.const_mul c,by rw [integral_const_mul,h.2]⟩
lemma HI.sum {f:Fin 6→Y→ℝ} {a:S6} (h:∀e,HI (f e) (a e)):HI (fun y=>∑e,f e y) (∑e,a e):=⟨integrable_finset_sum _ fun e _=>(h e).1,by rw [integral_finset_sum _ fun e _=>(h e).1];/-> ⊢ ∑ i, ∫ (a : Y), f i a = ∑ e, a e -/ simp only [(h _).2]⟩
lemma HI.of {f:Y→ℝ} {a} (h:∫y,f y=a) (p:a≠0):HI f a:=⟨.of_integral_ne_zero (h.trans_ne p),h⟩
lemma HI.c {f g a b} (h:HI f a) (e:∀y,f y=g y) (k:a=b):HI g b:=by rwa [←funext e,←k]
lemma mom {a} (h:PD a) (b) {W:Y→ℝ} {F:S6→ℝ} (H:∀a,PD a→HI (fun y=>W y*ga (qq a) y) (F a)) {v} (d:HasDerivAt (fun t:ℝ=>F (a+t•b)) v 0):HI (fun y=>W y*qq b y*ga (qq a) y) (-v):=by
 obtain ⟨r,p,k⟩:=Metric.eventually_nhds_iff.1 (h.ev b)
 --> r : ℝ;  p : r > 0;  k : ∀ ⦃y : ℝ⦄, dist y 0 < r → PD (a + y • b)
 have E (t:ℝ) y:W y*ga (qq (a+t•b)) y=W y*ga (qq a) y*exp (t* -qq b y):=by simp only [ga,qa,qs,neg_add,exp_add,mul_neg,mul_assoc]
 have i t (j:|t|<r):=(H _ (k (y:=t) (by simpa using j))).1.norm
 --> i : ∀ (t : ℝ), |t| < r → Integrable (fun a_1 => ‖W a_1 * ga (qq (a + t • b)) a_1‖) volume
 have ev:=(h.ev b).mono fun t h=>H _ h
 --> ev : ∀ᶠ (x : ℝ) in 𝓝 0, HI (fun y => W y * ga (qq (a + x • b)) y) (F (a + x • b))
 simp only [E] at i ev
 --> i : ∀ (t : ℝ), |t| < r → Integrable (fun a_1 => ‖W a_1 * ga (qq a) a_1 * rexp (t * -qq b a_1)‖) volume
 --> ev : ∀ᶠ (x : ℝ) in 𝓝 0, HI (fun y => W y * ga (qq a) y * rexp (x * -qq b y)) (F (a + x • b))
 have z:|r/2|<r:=by rw [abs_of_pos (half_pos p)];/-> ⊢ r / 2 < r -/ linarith
 have qc:=(qt b).1.continuous
 --> qc : Continuous (qq b)
 have K:=hasDerivAt_integral_of_dominated_loc_of_deriv_le (F':=fun t y=>W y*ga (qq a) y*(exp (t* -qq b y)* -qq b y)) (Metric.ball_mem_nhds (0:ℝ) (by positivity:0<r/4)) (ev.mono fun t h=>h.1.1) ev.self_of_nhds.1 ((H a h).1.1.mul (Continuous.aestronglyMeasurable (by fun_prop))) (ae_of_all _ fun y t ht=>?_) (((i _ z).add (i (-(r/2)) (by rwa [abs_neg]))).const_mul (4/r)) (ae_of_all _ fun y t _=>(hasDerivAt_mul_const _).exp.const_mul _)
 --> K : Integrable (fun y => W y * ga (qq a) y * (rexp (0 * -qq b y) * -qq b y)) volume ∧ HasDerivAt (fun n => ∫ (a_1 : Y), W a_1 * ga (qq a) a_1 * rexp (n * -qq b a_1)) (∫ (a_1 : Y), W a_1 * ga (qq a) a_1 * (rexp (0 * -qq b a_1) * -qq b a_1)) 0
 · exact (HI.mul ⟨K.1,K.2.unique (d.congr_of_eventuallyEq (ev.mono fun t h=>h.2))⟩ (-1)).c (by intro y;simp;ring) (by simp)
 --> y : Y;  t : ℝ;  ht : t ∈ Metric.ball 0 (r / 4)
 --> ⊢ ‖W y * ga (qq a) y * (rexp (t * -qq b y) * -qq b y)‖ ≤ 4 / r * ((fun a_1 => ‖W a_1 * ga (qq a) a_1 * rexp (r / 2 * -qq b a_1)‖) + fun a_1 => ‖W a_1 * ga (qq a) a_1 * rexp (-(r / 2) * -qq b a_1)‖) y
 simp only [Pi.add_apply];generalize W y*ga (qq a) y=w;generalize -qq b y=x
 --> w x : ℝ  ⊢ ‖w * (rexp (t * x) * x)‖ ≤ 4 / r * (‖w * rexp (r / 2 * x)‖ + ‖w * rexp (-(r / 2) * x)‖)
 have ht:|t|<r/4:=by simpa using ht
 have j:exp (t*x)*|x|≤4/r*(exp (r/2*x)+exp (-(r/2)*x)):=calc
  _≤exp (r/4*|x|)*(4/r*exp (r/4*|x|)):=by
   refine mul_le_mul (exp_le_exp.2 ((le_abs_self _).trans (by rw [abs_mul];gcongr))) ?_ (by positivity) (by positivity)
   --> ⊢ |x| ≤ 4 / r * rexp (r / 4 * |x|)
   rw [div_mul_eq_mul_div,le_div_iff₀ p];/-> ⊢ |x| * r ≤ 4 * rexp (r / 4 * |x|) -/ linarith [add_one_le_exp (r/4*|x|)]
  _=4/r*exp (r/2*|x|):=by rw [mul_left_comm,←exp_add];congr 2;/-> ⊢ r / 4 * |x| + r / 4 * |x| = r / 2 * |x| -/ ring
  _≤_:=by gcongr;/-> ⊢ rexp (r / 2 * |x|) ≤ rexp (r / 2 * x) + rexp (-(r / 2) * x) -/ rcases abs_choice x with e|e<;>simp [e,exp_nonneg]
 simp only [norm_eq_abs,abs_mul,abs_exp];/-> ⊢ |w| * (rexp (t * x) * |x|) ≤ 4 / r * (|w| * rexp (r / 2 * x) + |w| * rexp (-(r / 2) * x)) -/ linarith [mul_le_mul_of_nonneg_left j (abs_nonneg w)]
lemma cub {f:ℝ→ℝ} {b} (a c d:ℝ) (h:∀t,f t=a+t*b+t^2*c+t^3*d):HasDerivAt f b 0:=by
 rw [funext h];exact ((((hasDerivAt_mul_const b).const_add a).fun_add ((hasDerivAt_pow 2 (0:ℝ)).mul_const c)).fun_add ((hasDerivAt_pow 3 (0:ℝ)).mul_const d)).congr_deriv (by simp)
lemma dD a b:HasDerivAt (fun t:ℝ=>DD (a+t•b)) (dt b (pp a)) 0:=cub (DD a) (dt a (pp b)) (DD b) (by intro t;simp [DD,Numerics.det,dt,pp,Fin.sum_univ_six];/-> t : ℝ  ⊢ (long) -/ ring)
lemma dp a b e:HasDerivAt (fun t:ℝ=>pp (a+t•b) e) (dt b (mm a e)) 0:=cub (pp a e) (pp b e) 0 (by intro t;/-> t : ℝ  ⊢ pp (a + t • b) e = pp a e + t * dt b (mm a e) + t ^ 2 * pp b e + t ^ 3 * 0 -/ fin_cases e<;>simp [mm,dt,pp,Fin.sum_univ_six]<;>ring)
lemma dq {f g:ℝ→ℝ} {a b} (c:ℝ) (h:HasDerivAt f a 0) (k:HasDerivAt g b 0) (p:0<f 0) (q:0<g 0):HasDerivAt (fun t=>c/(f t*√(g t))) (-(c/(f 0*√(g 0))*(a/f 0+b/2/g 0))) 0:=by
 refine ((hasDerivAt_const _ c).fun_div (h.fun_mul (k.sqrt q.ne')) (by positivity)).congr_deriv ?_
 --> ⊢ (0 * (f 0 * √(g 0)) - c * (a * √(g 0) + f 0 * (b / (2 * √(g 0))))) / (f 0 * √(g 0)) ^ 2 = -…
 have s:=sq_sqrt q.le;have:=sqrt_pos.2 q;generalize √(g 0)=r at *;rw [←s];field_simp;/-> r : ℝ;  s : r ^ 2 = g 0;  this : 0 < r  ⊢ 0 * f 0 * r ^ 2 * 2 - c * (r ^ 2 * a * 2 + f 0 * b) = -(c * (r ^ 2 * a * 2 + f 0 * b)) -/ ring
def S0 a:=C0/(DD a*√(DD a))
def J0 a e:=C0*cp/(DD a*√(pp a e))
lemma h0 a (h:PD a):HI (fun y=>1*ga (qq a) y) (S0 a):=.of (by simpa [S0] using g0 h) (by have:=h.2.2;have:=C0p;unfold S0;/-> this✝ : 0 < DD a;  this : 0 < C0  ⊢ C0 / (DD a * √(DD a)) ≠ 0 -/ positivity)
lemma h1 e a (h:PD a):HI (fun y=>ri e y*ga (qq a) y) (J0 a e):=.of (g1 h e) (by have:=h.2.2;have:=C0p;have:=cpp;have:=h.p e;unfold J0;/-> this✝² : 0 < DD a;  this✝¹ : 0 < C0;  this✝ : 0 < cp;  this : 0 < pp a e  ⊢ C0 * cp / (DD a * √(pp a e)) ≠ 0 -/ positivity)
lemma h2 b a (h:PD a):HI (fun y=>qq b y*ga (qq a) y) (3/2*S0 a*(dt b (pp a)/DD a)):=(mom h b h0 (dq C0 (dD a b) (dD a b) (by simpa using h.2.2) (by simpa using h.2.2))).c (by simp) (by simp [S0];/-> ⊢ C0 / (DD a * √(DD a)) * (dt b (pp a) / DD a + dt b (pp a) / 2 / DD a) = 3 / 2 * (C0 / (DD a * √(DD a))) * (dt b (pp a) / DD a) -/ ring)
lemma h3 e b a (h:PD a):HI (fun y=>ri e y*qq b y*ga (qq a) y) (J0 a e*(dt b (pp a)/DD a+dt b (mm a e)/2/pp a e)):=(mom h b (h1 e) (dq (C0*cp) (dD a b) (dp a b e) (by simpa using h.2.2) (by simpa using h.p e))).c (by simp) (by simp [J0])
lemma h4 b c a (h:PD a):HI (fun y=>qq b y*qq c y*ga (qq a) y) (S0 a*(15/4*(dt b (pp a)/DD a)*(dt c (pp a)/DD a)-3/2*(∑e,b e*dt c (mm a e))/DD a)):=by
 have d:=h.2.2
 --> d : 0 < DD a
 refine (mom h c (h2 b) (((dq C0 (dD a c) (dD a c) (by simpa) (by simpa)).const_mul (3/2)).fun_mul ((HasDerivAt.fun_sum (u:=Finset.univ) fun e _=>(dp a c e).const_mul (b e)).fun_div (dD a c) (by simpa using d.ne')))).c (by simp) ?_
 --> ⊢ -(3 / 2 * -(C0 / (DD (a + 0 • c) * √(DD (a + 0 • c))) * (dt c (pp a) / DD (a + 0 • c) + dt c (pp a) / 2 / DD (a + 0 • c))) * (dt b (pp (a + 0 • c)) / DD (a + 0 • c)) + 3 / 2 * (C0 / (DD (a + 0 • c) * √(DD (a + 0 • c)))) * (((∑ i, b i * dt c (mm a i)) * DD (a + 0 • c) - (∑ i, b i * pp (a + 0 • c) i) * dt c (pp a)) / DD (a + 0 • c) ^ 2)) = S0 a * …
 simp only [zero_smul,add_zero,S0,←dt.eq_1 b (pp a)];field_simp;/-> ⊢ -(3 * C0 * (-(dt c (pp a) * (2 + 1) * dt b (pp a)) + 2 * (DD a * ∑ x, b x * dt c (mm a x) - dt c (pp a) * dt b (pp a))) * 4) = 2 * C0 * (2 * dt c (pp a) * dt b (pp a) * 15 - (3 * DD a * ∑ x, b x * dt c (mm a x)) * 4) -/ ring
lemma g2z {a} (h:PD a) (e f:Fin 6):HI (fun y=>ri e y*ri f y*ga (qq a) y) (C0*cp*cp/√(DD a)*Numerics.asz (cc a e f) (√(pp a e)*√(pp a f))):=by
 have d:=h.2.2;have p:=h.p e;have q:=h.p f;have m:=h.m e f;have:=C0p;have:=cpp
 --> d : 0 < DD a;  p : 0 < pp a e;  q : 0 < pp a f;  m : 0 ≤ mm a e f;  this✝ : 0 < C0;  this : 0 < cp
 unfold Numerics.asz
 --> ⊢ HI … (C0 * cp * cp / √(DD a) * if 0 < |cc a e f| then Numerics.asn (cc a e f) (√(pp a e) * √(pp a f)) else 1 / (√(pp a e) * √(pp a f)))
 split_ifs with n
 --> n : 0 < |cc a e f|  ⊢ HI … (C0 * cp * cp / √(DD a) * …)
 · have n:=abs_pos.1 n
   --> n : cc a e f ≠ 0
   exact HI.of (g2 h e f n) (by simp [Numerics.asn,n,C0p.ne',cpp.ne',(sqrt_pos.2 h.2.2).ne',(sqrt_pos.2 (h.p _)).ne'])
 --> n : ¬0 < |cc a e f|
 --> ⊢ HI (fun y => ri e y * ri f y * ga (qq a) y) (C0 * cp * cp / √(DD a) * (1 / (√(pp a e) * √(pp a f))))
 have z:cc a e f=0:=by by_contra k;/-> k : ¬cc a e f = 0  ⊢ False -/ exact n (abs_pos.2 k)
 have c:=c2 a e f
 --> c : cc a e f ^ 2 = pp a e * pp a f - DD a * mm a e f
 rw [z] at c
 --> c : 0 ^ 2 = pp a e * pp a f - DD a * mm a e f
 have D (t:ℝ):HasDerivAt (fun t:ℝ=>(C0*cp/√(pp a e)*(√(DD a)/DD a))*(t/√(DD a+t^2*pp a f))) (C0*cp/((DD a+t^2*pp a f)*√(pp a e+t^2*mm a e f))) t:=by
  have E:pp a e+t^2*mm a e f=pp a e*(DD a+t^2*pp a f)/DD a:=by
   rw [eq_div_iff d.ne'];/-> ⊢ (pp a e + t ^ 2 * mm a e f) * DD a = pp a e * (DD a + t ^ 2 * pp a f) -/ linear_combination t^2*c
  refine ((sd d q t).const_mul _).congr_deriv ?_
  --> ⊢ … * (DD a / ((DD a + t ^ 2 * pp a f) * √(DD a + t ^ 2 * pp a f))) = C0 * cp / …
  rw [E,sqrt_div (by positivity),sqrt_mul p.le]
  --> ⊢ … = C0 * cp / ((DD a + t ^ 2 * pp a f) * (√(pp a e) * √(DD a + t ^ 2 * pp a f) / √(DD a)))
  field_simp
  all_goals ring
 have k:=trf (a:=a) f (ri e) (rim e) (rip e) (fun t=>C0*cp/((DD a+t^2*pp a f)*√(pp a e+t^2*mm a e f))) _ _ (fun t=>by rw [g1 (h.u t f),Du,pu]) (fun t=>by positivity) D (by simp) ((sl d q).const_mul (C0*cp/√(pp a e)*(√(DD a)/DD a)))
 --> k : ∫ (y : Y), ri e y * ri f y * ga (qq a) y = cp * (C0 * cp / √(pp a e) * (√(DD a) / DD a) * (√(pp a f))⁻¹)
 refine HI.of (k.trans ?_) (by positivity)
 --> ⊢ cp * (C0 * cp / √(pp a e) * (√(DD a) / DD a) * (√(pp a f))⁻¹) = C0 * cp * cp / √(DD a) * (1 / (√(pp a e) * √(pp a f)))
 rw [Real.sqrt_div_self];/-> ⊢ cp * (C0 * cp / √(pp a e) * (√(DD a))⁻¹ * (√(pp a f))⁻¹) = … -/ ring
def JJ a e f:=if e=f then π/2/pp a e else if f<e then Numerics.asz (cc a e f) (√(pp a e)*√(pp a f)) else Numerics.asz (cc a f e) (√(pp a f)*√(pp a e))
lemma h5 {a} (h:PD a) (n:NZ a) e f:HI (fun y=>ri e y*ri f y*ga (qq a) y) (C0*cp*cp/√(DD a)*JJ a e f):=by
 unfold JJ;split_ifs with u v
 --> u : e = f  ⊢ HI (fun y => ri e y * ri f y * ga (qq a) y) (C0 * cp * cp / √(DD a) * (π / 2 / pp a e))
 · subst u
   --> ⊢ HI (fun y => ri e y * ri e y * ga (qq a) y) (C0 * cp * cp / √(DD a) * (π / 2 / pp a e))
   have c:cc a e e=pp a e:=by fin_cases e<;>rfl
   have p:=h.p e
   --> p : 0 < pp a e
   simpa [c,Numerics.asz,Numerics.asn,mul_self_sqrt p.le,p.ne'] using g2z h e e
 --> u : ¬e = f;  v : f < e
 --> ⊢ HI … (C0 * cp * cp / √(DD a) * Numerics.asz (cc a e f) (√(pp a e) * √(pp a f)))
 · exact g2z h e f
 --> u : ¬e = f;  v : ¬f < e
 --> ⊢ HI … (C0 * cp * cp / √(DD a) * Numerics.asz (cc a f e) (√(pp a f) * √(pp a e)))
 · exact (g2z h f e).c (by intros;ring) rfl
def ch:S6:=![-2,-2,-2,1/5,1/5,1/5]
def VV y:=∑e,ch e*ri e y
lemma K0 {a} (h:PD a):∫y,ga (qq a) y=C0*Numerics.k0 (a 0) (a 1) (a 2) (a 3) (a 4) (a 5):=by rw [g0 h];simp only [Numerics.k0,DD];/-> ⊢ C0 / (Numerics.det (a 0) (a 1) (a 2) (a 3) (a 4) (a 5) * √(Numerics.det (a 0) (a 1) (a 2) (a 3) (a 4) (a 5))) = C0 * (1 / (Numerics.det (a 0) (a 1) (a 2) (a 3) (a 4) (a 5) * √(Numerics.det (a 0) (a 1) (a 2) (a 3) (a 4) (a 5)))) -/ ring
lemma K1 {a} (h:PD a) (b t):HI (fun y=>(t-qq b y+2*VV y)*ga (qq a) y) (C0*Numerics.k1 (a 0) (a 1) (a 2) (a 3) (a 4) (a 5) (b 0) (b 1) (b 2) (b 3) (b 4) (b 5) t):=by
 refine ((((h0 a h).mul t).add ((h2 b a h).mul (-1))).add (HI.sum fun e=>(h1 e a h).mul (2*ch e))).c (by intro y;simp only [VV,Fin.sum_univ_six];ring) ?_
 --> ⊢ t * S0 a + -1 * (3 / 2 * S0 a * (dt b (pp a) / DD a)) + ∑ e, 2 * ch e * J0 a e = C0 * …
 unfold Numerics.k1;extract_lets d p0 p1 p2 p3 p4 p5 s0 s1 s2 s3 s4 s5
 --> d p0 p1 p2 p3 p4 p5 s0 s1 s2 s3 s4 s5 : ℝ
 --> ⊢ … = C0 * ((t - 3 / 2 * (b 0 * p0 + b 1 * p1 + b 2 * p2 + b 3 * p3 + b 4 * p4 + b 5 * p5) / d) / (d * √d) + 2 * cp / d * ((1 / s3 + 1 / s4 + 1 / s5) / 5 - 2 * (1 / s0 + 1 / s1 + 1 / s2)))
 have e:pp a=![p0,p1,p2,p3,p4,p5]:=by ext e;/-> e : Fin 6  ⊢ pp a e = ![p0, p1, p2, p3, p4, p5] e -/ fin_cases e<;>simp [pp,p0,p1,p2,p3,p4,p5]<;>ring
 simp only [S0,J0,dt,Fin.sum_univ_six,e,ch,Matrix.cons_val,show DD a=d from rfl,s0,s1,s2,s3,s4,s5]
 clear_value s0 s1 s2 s3 s4 s5 d p0 p1 p2 p3 p4 p5;ring
lemma K2 {a} (h:PD a) (n:NZ a) (b c t u):HI (fun y=>(t-qq b y+VV y)*(u-qq c y+VV y)*ga (qq a) y) (C0*Numerics.k2 (a 0) (a 1) (a 2) (a 3) (a 4) (a 5) (b 0) (b 1) (b 2) (b 3) (b 4) (b 5) (c 0) (c 1) (c 2) (c 3) (c 4) (c 5) t u):=by
 refine ((((((h0 a h).mul (t*u)).add ((h2 b a h).mul (-u))).add ((h2 c a h).mul (-t))).add (h4 b c a h)).add (HI.sum fun e=>((((h1 e a h).mul (t+u)).add (((h3 e b a h).add (h3 e c a h)).mul (-1))).add (HI.sum fun f=>(h5 h n e f).mul (ch f))).mul (ch e))).c (by intro y;simp only [VV,Fin.sum_univ_six];ring) ?_
 have e:pp a=![a 1*(a 2 + a 4 + a 5) + a 2*(a 3 + a 5) + a 3*(a 4 + a 5) + a 4*a 5,a 0*(a 2 + a 4 + a 5) + a 2*(a 3 + a 4) + a 3*(a 4 + a 5) + a 4*a 5,a 0*(a 1 + a 3 + a 5) + a 1*(a 3 + a 4) + a 3*(a 4 + a 5) + a 4*a 5,a 0*(a 2 + a 4 + a 5) + a 1*(a 2 + a 4 + a 5) + a 2*(a 4 + a 5),a 0*(a 1 + a 3 + a 5) + a 1*(a 2 + a 3 + a 5) + a 2*(a 3 + a 5),a 0*(a 1 + a 2 + a 3 + a 4) + a 1*(a 3 + a 4) + a 2*(a 3 + a 4)]:=by ext e;/-> e : Fin 6  ⊢ pp a e = … e -/ fin_cases e<;>simp [pp]<;>ring
 have e0:=congrFun e 0;have e1:=congrFun e 1;have e2:=congrFun e 2;have e3:=congrFun e 3;have e4:=congrFun e 4;have e5:=congrFun e 5
 simp only [Matrix.cons_val] at e0 e1 e2 e3 e4 e5
 --> e0 : pp a 0 = a 1 * (a 2 + a 4 + a 5) + a 2 * (a 3 + a 5) + a 3 * (a 4 + a 5) + a 4 * a 5
 --> e1 : pp a 1 = a 0 * (a 2 + a 4 + a 5) + a 2 * (a 3 + a 4) + a 3 * (a 4 + a 5) + a 4 * a 5
 --> e2 : pp a 2 = a 0 * (a 1 + a 3 + a 5) + a 1 * (a 3 + a 4) + a 3 * (a 4 + a 5) + a 4 * a 5
 --> e3 : pp a 3 = a 0 * (a 2 + a 4 + a 5) + a 1 * (a 2 + a 4 + a 5) + a 2 * (a 4 + a 5)
 --> e4 : pp a 4 = a 0 * (a 1 + a 3 + a 5) + a 1 * (a 2 + a 3 + a 5) + a 2 * (a 3 + a 5)
 --> e5 : pp a 5 = a 0 * (a 1 + a 2 + a 3 + a 4) + a 1 * (a 3 + a 4) + a 2 * (a 3 + a 4)  ⊢ (long)
 simp only [Numerics.k2,←e0,←e1,←e2,←e3,←e4,←e5,S0,J0,DD,dt,Fin.sum_univ_six,ch,JJ,mm,cc,Matrix.cons_val,Fin.reduceEq,Fin.reduceLT,if_true,if_false]
 ring
lemma gg a b y:ga (qq (a+b)) y=ga (qq a) y*ga (qq b) y:=by simp only [ga,qa,neg_add,exp_add]
lemma ril {a} (h:PD (a+a)) (n:NZ (a+a)) e:L2 fun y=>ri e y*ga (qq a) y:=by
 refine (memLp_two_iff_integrable_sq (f:=fun y=>ri e y*ga (qq a) y) ((rim e).mul (qt a).1.continuous.measurable.neg.exp).aestronglyMeasurable).2 ((h5 h n e e).c (fun y=>?_) rfl).1
 --> y : Y  ⊢ ri e y * ri e y * ga (qq (a + a)) y = (ri e y * ga (qq a) y) ^ 2
 rw [gg];/-> ⊢ ri e y * ri e y * (ga (qq a) y * ga (qq a) y) = (ri e y * ga (qq a) y) ^ 2 -/ ring
def ww (i:Fin 4×Fin 3):ℝ:=![1,1,1,kap] i.1
def vv (i:Fin 4×Fin 3):Y:=![(e3 i.2,0,0),(0,e3 i.2,0),(0,0,e3 i.2),(e3 i.2,e3 i.2,e3 i.2)] i.1
def RR a y:=(ta a-qq (bb a) y+VV y)*ga (qq a) y
lemma Hg a y:HH ww vv VV (ga (qq a)) y=RR a y:=by
 simp only [HH,RR,gaq (qt a).1 (by intros;simp [qq,Fin.sum_univ_six,ed,n3];/-> t✝ : ℝ  ⊢ (long) -/ ring)]
 --> ⊢ VV y * ga (qq a) y - ∑ x, ww x * (((qq a (y + vv x) - qq a y - qq a (vv x)) ^ 2 - 2 * qq a (vv x)) * ga (qq a) y) = (ta a - qq (bb a) y + VV y) * ga (qq a) y
 generalize ga (qq a) y=g
 --> g : ℝ  ⊢ VV y * g - ∑ x, ww x * (… * g) = (ta a - qq (bb a) y + VV y) * g
 simp [Fintype.sum_prod_type,Fin.sum_univ_succ,ww,vv,e3,qq,ed,n3,ta,bb,Numerics.tau,Numerics.bb0,Numerics.bb1,Numerics.bb2,Numerics.bb3,Numerics.bb4,Numerics.bb5];ring
def pa (g:Fin 6) (a:S6):S6:=fun e=>a (pe g e)
lemma qp g a y:qq (pa g a) y=qq a (py g y):=by fin_cases g<;>simp [qq,pa,pe,py,ed,n3,Fin.sum_univ_six]<;>ring
lemma Rp g a y:RR (pa g a) y=RR a (py g y):=by
 have t:ta (pa g a)=ta a:=by fin_cases g<;>simp [ta,Numerics.tau,pa,pe]<;>ring
 have b:bb (pa g a)=pa g (bb a):=by ext e;/-> e : Fin 6  ⊢ bb (pa g a) e = pa g (bb a) e -/ fin_cases g<;>fin_cases e<;>simp [pa,pe,bb,Numerics.bb0,Numerics.bb1,Numerics.bb2,Numerics.bb3,Numerics.bb4,Numerics.bb5]<;>ring
 have n (x y:P):n3 (x-y)=n3 (y-x):=by simp [n3];/-> ⊢ (x.1 - y.1) ^ 2 + (x.2.1 - y.2.1) ^ 2 + (x.2.2 - y.2.2) ^ 2 = (y.1 - x.1) ^ 2 + (y.2.1 - x.2.1) ^ 2 + (y.2.2 - x.2.2) ^ 2 -/ ring
 have v:VV (py g y)=VV y:=by fin_cases g<;>simp [VV,py,ch,ri,ed,Fin.sum_univ_six,n y.2.1 y.1,n y.2.2]<;>ring
 simp only [RR,t,b,v,ga,qp]
lemma pym g h y:py g (py h y)=py (mu h g) y:=by fin_cases g<;>fin_cases h<;>rfl
lemma mub:∀h,Function.Bijective (mu h):=by decide
@[fun_prop] lemma pys g:Sm (py g):=by unfold py;/-> ⊢ ContDiff ℝ ↑⊤ fun y => ![(y.1, y.2.1, y.2.2), (y.1, y.2.2, y.2.1), (y.2.1, y.1, y.2.2), (y.2.2, y.1, y.2.1), (y.2.1, y.2.2, y.1), (y.2.2, y.2.1, y.1)] g -/ fin_cases g<;>simp<;>fun_prop
lemma pyi g (f:Y→ℝ):∫y,f (py g y)=∫y,f y:=by
 have a (f:Y→ℝ):∫y:Y,f (y.1,y.2.2,y.2.1)=∫y,f y:=((MeasurePreserving.id (volume:Measure P)).prod (Measure.measurePreserving_swap (μ:=(volume:Measure P)) (ν:=(volume:Measure P)))).integral_comp ((Homeomorph.refl P).prodCongr (.prodComm P P)).measurableEmbedding f
 have b (f:Y→ℝ):∫y:Y,f (y.2.1,y.2.2,y.1)=∫y,f y:=(integral_prod_swap (fun y:(P×P)×P=>f (y.1.1,y.1.2,y.2))).trans (volume_preserving_prodAssoc.integral_comp' f)
 fin_cases g<;>simp [py]<;>first|exact a f|exact b f|exact (b _).symm|exact (a _).symm.trans (b f)|exact (b _).symm.trans (a f)|exact (a _).symm.trans (b _).symm
abbrev X:=Fin 4→Space
def tp (x:Space):P:=(x 0,x 1,x 2)
def fp (x:P):Space:=!₂[x.1,x.2.1,x.2.2]
def Le:X≃L[ℝ]Y×P:=LinearEquiv.toContinuousLinearEquiv {
 toFun:=fun x=>((9661:ℝ)•(tp (x 0-x 3),tp (x 1-x 3),tp (x 2-x 3)),tp (kap•(x 0+x 1+x 2)+x 3))
 invFun:=fun y i=>fp ((1/9661:ℝ)•![y.1.1,y.1.2.1,y.1.2.2,0] i+(1/(1+3*kap))•(y.2-(kap/9661)•(y.1.1+y.1.2.1+y.1.2.2)))
 map_add':=by intros;/-> x✝ y✝ : X  ⊢ (9661 • (tp ((x✝ + y✝) 0 - (x✝ + y✝) 3), tp ((x✝ + y✝) 1 - (x✝ + y✝) 3), tp ((x✝ + y✝) 2 - (x✝ + y✝) 3)), tp (kap • ((x✝ + y✝) 0 + (x✝ + y✝) 1 + (x✝ + y✝) 2) + (x✝ + y✝) 3)) = (9661 • (tp (x✝ 0 - x✝ 3), tp (x✝ 1 - x✝ 3), tp (x✝ 2 - x✝ 3)), tp (kap • (x✝ 0 + x✝ 1 + x✝ 2) + x✝ 3)) + (9661 • (tp (y✝ 0 - y✝ 3), tp (y✝ 1 - y✝ 3), tp (y✝ 2 - y✝ 3)), tp (kap • (y✝ 0 + y✝ 1 + y✝ 2) + y✝ 3)) -/ ext<;>simp [tp]<;>ring
 map_smul':=by intros;/-> m✝ : ℝ;  x✝ : X  ⊢ (9661 • (tp ((m✝ • x✝) 0 - (m✝ • x✝) 3), tp ((m✝ • x✝) 1 - (m✝ • x✝) 3), tp ((m✝ • x✝) 2 - (m✝ • x✝) 3)), tp (kap • ((m✝ • x✝) 0 + (m✝ • x✝) 1 + (m✝ • x✝) 2) + (m✝ • x✝) 3)) = (RingHom.id ℝ) m✝ • (9661 • (tp (x✝ 0 - x✝ 3), tp (x✝ 1 - x✝ 3), tp (x✝ 2 - x✝ 3)), tp (kap • (x✝ 0 + x✝ 1 + x✝ 2) + x✝ 3)) -/ ext<;>simp [tp]<;>ring
 left_inv:=by intro x;ext i k;/-> x : X;  i : Fin 4;  k : Fin 3  ⊢ ((fun y i => fp ((1 / 9661) • ![y.1.1, y.1.2.1, y.1.2.2, 0] i + (1 / (1 + 3 * kap)) • (y.2 - (kap / 9661) • (y.1.1 + y.1.2.1 + y.1.2.2)))) ((fun x => (9661 • (tp (x 0 - x 3), tp (x 1 - x 3), tp (x 2 - x 3)), tp (kap • (x 0 + x 1 + x 2) + x 3))) x) i).ofLp k = (x i).ofLp k -/ fin_cases i<;>fin_cases k<;>simp [tp,fp,Numerics.kap]<;>ring
 right_inv:=by intro x;ext<;>simp [tp,fp,Numerics.kap]<;>ring}
lemma Lea x:Le x=((9661:ℝ)•(tp (x 0-x 3),tp (x 1-x 3),tp (x 2-x 3)),tp (kap•(x 0+x 1+x 2)+x 3)):=rfl
instance:(volume:Measure (Y×P)).IsAddHaarMeasure:=haarP
lemma Li:∃c:ℝ,0<c∧∀f:Y×P→ℝ,∫x,f (Le x)=c*∫y,f y:=by
 let m:Measure (Y×P):=volume.map Le
 have:m.IsAddHaarMeasure:=Le.isAddHaarMeasure_map volume
 refine ⟨m.addHaarScalarFactor volume,Measure.addHaarScalarFactor_pos_of_isAddHaarMeasure _ _,fun f=>?_⟩
 --> f : Y × P → ℝ  ⊢ ∫ (x : X), f (Le x) = ↑(m.addHaarScalarFactor volume) * ∫ (y : Y × P), f y
 refine (Le.toHomeomorph.measurableEmbedding.integral_map f).symm.trans ((congrArg (fun m=>∫x,f x ∂m) (m.isAddLeftInvariant_eq_smul volume)).trans ?_)
 --> ⊢ ∫ (x : Y × P), f x ∂m.addHaarScalarFactor volume • volume = …
 rw [integral_smul_nnreal_measure];/-> ⊢ m.addHaarScalarFactor volume • ∫ (x : Y × P), f x ∂volume = … -/ rfl
def wc:ℝ:=(3*kap^2/1932.2+1/72868)/48305
lemma Ld {u:Y×P→ℝ} (s:Sm u) x:kinetic particles.mass (fun x=>u (Le x)) x+particles.potential x*u (Le x)^2=48305*(de ww (fun i=>(vv i,0)) (fun y=>VV y.1) u (Le x)+de (fun _=>wc) (fun k=>(0,e3 k)) (fun _=>0) u (Le x)):=by
 have n (z:Space):√(n3 ((9661:ℝ)•tp z))=9661*‖z‖:=by
  rw [←sqrt_sq (by positivity:0≤9661*‖z‖),mul_pow,EuclideanSpace.norm_sq_eq];congr 1;simp [n3,tp,Fin.sum_univ_three];/-> ⊢ (9661 * z.ofLp 0) ^ 2 + (9661 * z.ofLp 1) ^ 2 + (9661 * z.ofLp 2) ^ 2 = 9661 ^ 2 * (z.ofLp 0 ^ 2 + z.ofLp 1 ^ 2 + z.ofLp 2 ^ 2) -/ ring
 have m (a b c:Space):(9661:ℝ)•tp (a-c)-(9661:ℝ)•tp (b-c)=(9661:ℝ)•tp (b-a)*(-1):=by ext<;>simp [tp]<;>ring
 have o z:n3 (z*(-1))=n3 z:=by simp [n3]
 have p:particles.potential x=48305*VV (Le x).1:=by
  simp only [VV,Fin.sum_univ_six,ri,ed,Lea,Prod.smul_mk,Matrix.cons_val,m,o,n,ch]
  --> ⊢ particles.potential x = 48305 * (-2 * (9661 * ‖x 0 - x 3‖)⁻¹ + -2 * (9661 * ‖x 1 - x 3‖)⁻¹ + -2 * (9661 * ‖x 2 - x 3‖)⁻¹ + 1 / 5 * (9661 * ‖x 1 - x 0‖)⁻¹ + 1 / 5 * (9661 * ‖x 2 - x 0‖)⁻¹ + 1 / 5 * (9661 * ‖x 2 - x 1‖)⁻¹)
  simp [particles,moving,nuclearRepulsion,←Finset.filter_gt_eq_Iio,Finset.sum_filter,Fin.sum_univ_four,norm_sub_rev (x 3)];/-> ⊢ ‖x 1 - x 0‖⁻¹ + (‖x 2 - x 0‖⁻¹ + ‖x 2 - x 1‖⁻¹) + (-10 / ‖x 0 - x 3‖ + -10 / ‖x 1 - x 3‖ + -10 / ‖x 2 - x 3‖) = 48305 * (-(2 * (‖x 0 - x 3‖⁻¹ * 9661⁻¹)) + -(2 * (‖x 1 - x 3‖⁻¹ * 9661⁻¹)) + -(2 * (‖x 2 - x 3‖⁻¹ * 9661⁻¹)) + 5⁻¹ * (‖x 1 - x 0‖⁻¹ * 9661⁻¹) + 5⁻¹ * (‖x 2 - x 0‖⁻¹ * 9661⁻¹) + 5⁻¹ * (‖x 2 - x 1‖⁻¹ * 9661⁻¹)) -/ ring
 have d v:fderiv ℝ (fun x=>u (Le x)) x v=fderiv ℝ u (Le x) (Le v):=ddc s Le.contDiff v x (Le v) 0 (by simp)
 simp only [kinetic,d,p,de,dd];generalize fderiv ℝ u (Le x)=l;generalize Le x=y
 --> l : Y × P →L[ℝ] ℝ;  y : Y × P
 --> ⊢ ∑ x, ∑ x_1, l (Le (Pi.single x (EuclideanSpace.single x_1 1))) ^ 2 / (2 * particles.mass x) + 48305 * VV y.1 * u y ^ 2 = 48305 * (∑ i, ww i * (l (vv i, 0) * l (vv i, 0)) + u y * (VV y.1 * u y) + (∑ i, wc * (l (0, e3 i) * l (0, e3 i)) + u y * (0 * u y)))
 have a i k:Le (Pi.single i (EuclideanSpace.single k 1))=(![9661,9661,9661,-9661] i:ℝ)•(vv (i,k),0)+(![kap,kap,kap,1] i:ℝ)•(0,e3 k):=by
  fin_cases i<;>fin_cases k<;>simp [Lea,tp,vv,e3,Prod.ext_iff]
 have b k:l (vv (3,k),0)=l (vv (0,k),0)+l (vv (1,k),0)+l (vv (2,k),0):=by rw [←map_add,←map_add];congr 1;/-> ⊢ (vv (3, k), 0) = (vv (0, k), 0) + (vv (1, k), 0) + (vv (2, k), 0) -/ simp [vv]
 simp only [a,map_add,map_smul,Fintype.sum_prod_type,Fin.sum_univ_four,Fin.sum_univ_three,b,particles,moving,ww,Matrix.cons_val,smul_eq_mul,wc,kap];ring
def GG (y:Y):=hy y.1*(hy y.2.1*hy y.2.2)
lemma gap9 (l:LocallyIntegrable VV):Gap ww vv VV GG (-9/4) (3/4):=by
 have g:=gap3.prod (gap3.prod gap3 (by norm_num)) (by norm_num)
 --> g : Gap (Sum.elim (fun x => 1) (Sum.elim (fun x => 1) fun x => 1)) (Sum.elim (fun i => (e3 i, 0)) fun j => (0, Sum.elim (fun i => (e3 i, 0)) (fun j => (0, e3 j)) j)) (fun x => -2 / √(n3 x.1) + (-2 / √(n3 x.2.1) + -2 / √(n3 x.2.2))) (fun x => hy x.1 * (hy x.2.1 * hy x.2.2)) (-1 / 4 + (-1 / 4 + -1 / 4 - 3 / 4) - 3 / 4) (3 / 4)
 refine ⟨g.1,g.2.1,l,fun u s k=>le_trans (le_of_eq (by ring)) ((g.2.2.2 u s k).trans (add_le_add (integral_mono (dec _ _ g.2.2.1 s k) (dec _ _ l s k) fun y=>?_) le_rfl))⟩
 --> u : Y → ℝ;  s : ContDiff ℝ (↑⊤) u;  k : CS u;  y : P × P × P
 --> ⊢ de (Sum.elim (fun x => 1) (Sum.elim (fun x => 1) fun x => 1)) (Sum.elim (fun i => (e3 i, 0)) fun j => (0, Sum.elim (fun i => (e3 i, 0)) (fun j => (0, e3 j)) j)) (fun x => -2 / √(n3 x.1) + (-2 / √(n3 x.2.1) + -2 / √(n3 x.2.2))) u y ≤ de ww vv VV u y
 have p:=mul_nonneg (add_nonneg (add_nonneg (rip 3 y) (rip 4 y)) (rip 5 y)) (sq_nonneg (u y))
 --> p : 0 ≤ (ri 3 y + ri 4 y + ri 5 y) * u y ^ 2
 simp only [de,Fintype.sum_sum_type,Sum.elim_inl,Sum.elim_inr,Fintype.sum_prod_type,Fin.sum_univ_four,ww,vv,VV,ri,ed,ch,Fin.sum_univ_six,Matrix.cons_val,Prod.mk_zero_zero] at p ⊢
 --> p : 0 ≤ ((√(n3 (y.1 - y.2.1)))⁻¹ + (√(n3 (y.1 - y.2.2)))⁻¹ + (√(n3 (y.2.1 - y.2.2)))⁻¹) * u y ^ 2
 --> ⊢ (long)
 have q:0≤∑k,kap*(dd (e3 k,e3 k,e3 k) u y*dd (e3 k,e3 k,e3 k) u y):=Finset.sum_nonneg fun _ _=>mul_nonneg (by norm_num [kap]) (mul_self_nonneg _)
 linear_combination p/5+q
lemma LE1 (l:LocallyIntegrable VV):∃c:ℝ,0<c∧∀u:Y×P→ℝ,Sm u→CS u→(∫x,u (Le x)^2)=c*ip u u∧particles.energy (fun x=>u (Le x))=48305*c*(QQ ww (fun i=>(vv i,0)) (fun y=>VV y.1) u+QQ (fun _=>wc) (fun k=>(0,e3 k)) (fun _=>0) u)∧Integrable (de ww (fun i=>(vv i,0)) (fun y=>VV y.1) u):=by
 obtain ⟨c,p,h⟩:=Li
 --> c : ℝ;  p : 0 < c;  h : ∀ (f : Y × P → ℝ), ∫ (x : X), f (Le x) = c * ∫ (y : Y × P), f y
 refine ⟨c,p,fun u s k=>?_⟩
 --> u : Y × P → ℝ;  s : ContDiff ℝ (↑⊤) u;  k : CS u
 have i:=dec ww (fun i=>(vv i,(0:P))) (half (gap9 l) s k).choose_spec.2.2.2 s k
 --> i : Integrable (de ww (fun i => (vv i, 0)) (fun x => VV x.1) u) volume
 refine ⟨by simp only [ip,←h,sq],?_,i⟩
 --> ⊢ (particles.energy fun x => u (Le x)) = 48305 * c * (QQ ww (fun i => (vv i, 0)) (fun y => VV y.1) u + QQ (fun x => wc) (fun k => (0, e3 k)) (fun x => 0) u)
 rw [QQ,QQ,←integral_add i (dec _ _ (locallyIntegrable_const 0) s k),mul_assoc,←h]
 --> ⊢ … = 48305 * ∫ (x : X), de ww (fun i => (vv i, 0)) (fun x => VV x.1) u (Le x) + de (fun x => wc) (fun k => (0, e3 k)) (fun x => 0) u (Le x)
 simp only [Particles.energy,Ld s,integral_const_mul]
lemma low (l:LocallyIntegrable VV) {L} (h:∀u,Sm u→CS u→L*ip u u≤QQ ww vv VV u) f (a:particles.IsState f):48305*L≤particles.energy f:=by
 obtain ⟨u,s,k,rfl⟩:∃u:Y×P→ℝ,Sm u∧CS u∧f=fun x=>u (Le x):=⟨f ∘ Le.symm,a.1.comp Le.symm.contDiff,a.2.1.comp_homeomorph Le.symm.toHomeomorph,by simp⟩
 --> ⊢ 48305 * L ≤ particles.energy fun x => u (Le x)
 obtain ⟨c,p,H⟩:=LE1 l
 --> c : ℝ;  p : 0 < c
 --> H : ∀ (u : Y × P → ℝ), ContDiff ℝ (↑⊤) u → CS u → ∫ (x : X), u (Le x) ^ 2 = c * ip u u ∧ (particles.energy fun x => u (Le x)) = 48305 * c * (QQ ww (fun i => (vv i, 0)) (fun y => VV y.1) u + QQ (fun x => wc) (fun k => (0, e3 k)) (fun x => 0) u) ∧ Integrable (de ww (fun i => (vv i, 0)) (fun y => VV y.1) u) volume
 obtain ⟨n,e,i⟩:=H u s k
 --> n : ∫ (x : X), u (Le x) ^ 2 = c * ip u u
 --> e : (particles.energy fun x => u (Le x)) = 48305 * c * (QQ ww (fun i => (vv i, 0)) (fun y => VV y.1) u + QQ (fun x => wc) (fun k => (0, e3 k)) (fun x => 0) u)
 --> i : Integrable (de ww (fun i => (vv i, 0)) (fun y => VV y.1) u) volume
 have ul:L2 u:=s.continuous.memLp_of_hasCompactSupport k
 have q:0≤QQ (fun _=>wc) (fun k=>(0,e3 k)) (fun _=>0) u:=integral_nonneg fun x=>by simp only [de,←sq,wc,kap,zero_mul,mul_zero,Pi.zero_apply];/-> x : Y × P  ⊢ 0 ≤ ∑ i, (3 * (9661 / 364340) ^ 2 / 1932.2 + 1 / 72868) / 48305 * dd (0, e3 i) u x ^ 2 + 0 -/ positivity
 --> q : 0 ≤ QQ (fun x => wc) (fun k => (0, e3 k)) (fun x => 0) u
 have r:L*ip u u≤QQ ww (fun i=>(vv i,0)) (fun y=>VV y.1) u:=by
  rw [show ip u u=_ from integral_prod_symm _ (im ul ul),show QQ _ _ _ u=_ from integral_prod_symm _ i,←integral_const_mul]
  --> ⊢ ∫ (a : P), L * ∫ (x : Y), u (x, a) * u (x, a) ≤ ∫ (y : P) (x : Y), de ww (fun i => (vv i, 0)) (fun y => VV y.1) u (x, y)
  refine integral_mono ((im ul ul).integral_prod_right.const_mul L) i.integral_prod_right fun y=>?_
  --> y : P
  --> ⊢ L * ∫ (x : Y), u (x, y) * u (x, y) ≤ ∫ (x : Y), de ww (fun i => (vv i, 0)) (fun y => VV y.1) u (x, y)
  have e (z x:Y):=ddc (k:=fun x:Y=>(x,y)) s (by fun_prop) z x (z,0) 0 (by simp)
  --> e : ∀ (z x : Y), dd z (fun x => u (x, y)) x = dd (z, 0) u (x, y)
  simpa only [QQ,de,e,ip] using h (fun x=>u (x,y)) (by fun_prop) (HasCompactSupport.intro (k.image continuous_fst) fun x hx=>image_eq_zero_of_notMem_tsupport (f:=u) fun h=>hx ⟨_,h,rfl⟩)
 rw [a.2.2.2] at n;rw [e];/-> n : 1 = c * ip u u  ⊢ 48305 * L ≤ 48305 * c * (QQ ww (fun i => (vv i, 0)) (fun y => VV y.1) u + QQ (fun x => wc) (fun k => (0, e3 k)) (fun x => 0) u) -/ linear_combination 48305*(c*r+c*q+L*n)
lemma upp (l:LocallyIntegrable VV) {u U} (a:Dom VV u) (sy:∀g y,u (py g y)=u y) (h:QQ ww vv VV u<U*ip u u) {L} (lo:∀u,Sm u→CS u→L*ip u u≤QQ ww vv VV u):∃f,particles.IsState f∧particles.energy f<48305*U:=by
 obtain ⟨f,s,k,fy,h⟩:∃f,Sm f∧CS f∧(∀g y,f (py g y)=f y)∧QQ ww vv VV f<U*ip f f:=by
  contrapose! h
  --> h : ∀ (f : Y → ℝ), ContDiff ℝ (↑⊤) f → CS f → (∀ (g : Fin 6) (y : Y), f (py g y) = f y) → U * ip f f ≤ QQ ww vv VV f
  --> ⊢ U * ip u u ≤ QQ ww vv VV u
  obtain ⟨c,s,k,z⟩:=bump (E:=Y)
  --> c : Y → ℝ;  s : ContDiff ℝ (↑⊤) c;  k : CS c;  z : c 0 = 1
  have m g (t:ℝ) y:t•py g y=py g (t•y):=by fin_cases g<;>rfl
  have o g:py g 0=0:=by fin_cases g<;>rfl
  simpa using cut ww vv (c:=fun y=>∏g,c (py g y)) a a.l (contDiff_prod fun g _=>s.comp (pys g)) (by simp only [Fin.prod_univ_succ (n:=5)];exact k.mul_right) (by simp [o,z]) U 0 fun t f e s k=>by
   --> t : ℝ;  f : Y → ℝ;  e : f = fun x => (∏ g, c (py g (t • x))) * u x;  s : ContDiff ℝ (↑⊤) f;  k : CS f
   --> ⊢ U * ip f f ≤ QQ ww vv VV f + 0 * ip f u ^ 2
   simpa using h f s k fun g y=>by simp only [e,sy,m g,pym];/-> g : Fin 6;  y : Y  ⊢ (∏ x, c (py (mu g x) (t • y))) * u y = (∏ g, c (py g (t • y))) * u y -/ rw [(mub g).prod_comp fun g=>c (py g (t•y))]
 have fp:0< ip f f:=(ipn f).lt_of_ne fun z=>by have:=lo f s k;rw [←z] at h this;/-> h : QQ ww vv VV f < U * 0;  z : 0 = ip f f;  this : L * 0 ≤ QQ ww vv VV f  ⊢ False -/ linarith
 obtain ⟨b,bs,bk,z⟩:=bump (E:=P)
 --> b : P → ℝ;  bs : ContDiff ℝ (↑⊤) b;  bk : CS b;  z : b 0 = 1
 have bp:0< ip b b:=(bs.continuous.mul bs.continuous).integral_pos_of_hasCompactSupport_nonneg_nonzero (x:=0) bk.mul_right (fun _=>mul_self_nonneg _) (by simp [z])
 let T:=QQ (fun _=>wc) e3 (fun _=>0) b
 obtain ⟨t,t0,ht⟩:=(ContinuousAt.eventually_lt (x₀:=(0:ℝ)) (f:=fun t=>QQ ww vv VV f*ip b b+t^2*ip f f*T) (g:=fun _=>U*ip f f*ip b b) (by fun_prop) (by fun_prop) (by simpa using mul_lt_mul_of_pos_right h bp)).exists_gt
 --> t : ℝ;  t0 : 0 < t;  ht : QQ ww vv VV f * ip b b + t ^ 2 * ip f f * T < U * ip f f * ip b b
 obtain ⟨d,dp,D⟩:∃d:ℝ,0<d∧∀g:P→ℝ,∫x,g (t•x)=d*∫x,g x:=⟨_,by positivity,fun g=>Measure.integral_comp_smul volume g t⟩
 obtain ⟨c,p,H⟩:=LE1 l
 --> c : ℝ;  p : 0 < c
 --> H : ∀ (u : Y × P → ℝ), ContDiff ℝ (↑⊤) u → CS u → ∫ (x : X), u (Le x) ^ 2 = c * ip u u ∧ (particles.energy fun x => u (Le x)) = 48305 * c * (QQ ww (fun i => (vv i, 0)) (fun y => VV y.1) u + QQ (fun x => wc) (fun k => (0, e3 k)) (fun x => 0) u) ∧ Integrable (de ww (fun i => (vv i, 0)) (fun y => VV y.1) u) volume
 let r:=√(1/(c*d*ip f f*ip b b))
 have rp:0<r:=by positivity
 have r2:c*r^2*d*ip f f*ip b b=1:=by rw [sq_sqrt (by positivity)];/-> ⊢ c * (1 / (c * d * ip f f * ip b b)) * d * ip f f * ip b b = 1 -/ field_simp
 clear_value r
 let F (y:Y×P):=r*f y.1*b (t•y.2)
 have Fs:Sm F:=by fun_prop
 have Fk:CS F:=HasCompactSupport.intro (IsCompact.prod k (bk.comp_smul t0.ne')) fun y h=>by
  --> y : Y × P;  h : y ∉ tsupport f ×ˢ tsupport fun x => b (t • x)  ⊢ F y = 0
  contrapose! h;/-> h : F y ≠ 0  ⊢ y ∈ tsupport f ×ˢ tsupport fun x => b (t • x) -/ exact ⟨subset_tsupport _ (right_ne_zero_of_mul (left_ne_zero_of_mul h)),subset_tsupport _ (right_ne_zero_of_mul h)⟩
 have I (G:Y×P→ℝ) (g:Y→ℝ) (h:P→ℝ) (z:ℝ) (e:∀y,G y=z*(g y.1*h (t•y.2))):∫y,G y=z*((∫y,g y)*(d*∫y,h y)):=by
  rw [←D,←integral_prod_mul,←integral_const_mul];simp only [e];/-> ⊢ ∫ (y : Y × P), z * (g y.1 * h (t • y.2)) = ∫ (a : Y × P), z * (g a.1 * h (t • a.2)) ∂volume.prod volume -/ rfl
 have d1 v y:dd (v,0) F y=r*dd v f y.1*b (t•y.2):=by rw [ddl Fs,ddl s];/-> ⊢ deriv (fun t => F (y + t • (v, 0))) 0 = r * deriv (fun t => f (y.1 + t • v)) 0 * b (t • y.2) -/ simp [F]
 have d2 v y:dd (0,v) F y=r*f y.1*(t*dd v b (t•y.2)):=by
  have j:=ddc (k:=fun x:P=>t•x) bs (by fun_prop) v y.2 (t•v) 0 (by intro r;/-> rp : 0 < r✝;  r2 : c * r✝ ^ 2 * d * ip f f * ip b b = 1;  d1 : ∀ (v : Y) (y : Y × P), dd (v, 0) F y = r✝ * dd v f y.1 * b (t • y.2)  ⊢ t • (y.2 + r • v) = t • y.2 + r • t • v + r ^ 2 • 0 -/ module)
  --> j : dd v (fun x => b (t • x)) y.2 = dd (t • v) b (t • y.2)
  rw [ddl (by fun_prop)] at j
  --> j : deriv (fun t_1 => b (t • (y.2 + t_1 • v))) 0 = dd (t • v) b (t • y.2)
  rw [ddl Fs];/-> ⊢ deriv (fun t => F (y + t • (0, v))) 0 = r * f y.1 * (t * dd v b (t • y.2)) -/ simp [F,-smul_add,j,dd]
 obtain ⟨n,e,-⟩:=H F Fs Fk
 --> n : ∫ (x : X), F (Le x) ^ 2 = c * ip F F
 --> e : (particles.energy fun x => F (Le x)) = 48305 * c * (QQ ww (fun i => (vv i, 0)) (fun y => VV y.1) F + QQ (fun x => wc) (fun k => (0, e3 k)) (fun x => 0) F)
 rw [ip,I (fun y=>F y*F y) (fun y=>f y*f y) (fun y=>b y*b y) (r^2) (by intro y;simp only [F];ring)] at n
 --> n : ∫ (x : X), F (Le x) ^ 2 = c * (r ^ 2 * ((∫ (y : Y), f y * f y) * (d * ∫ (y : P), b y * b y)))
 rw [QQ,QQ,I (de ww _ _ F) (de ww vv VV f) (fun y=>b y*b y) (r^2) (by intro y;simp only [de,d1];simp only [F,Fintype.sum_prod_type,Fin.sum_univ_four,Fin.sum_univ_three];ring),I (de _ _ _ F) (fun y=>f y*f y) (de (fun _=>wc) e3 (fun _=>0) b) (r^2*t^2) (by intro y;simp only [de,d2,Fin.sum_univ_three];ring)] at e
 --> e : … = 48305 * c * (r ^ 2 * ((∫ (y : Y), de ww vv VV f y) * (d * ∫ (y : P), b y * b y)) + r ^ 2 * t ^ 2 * ((∫ (y : Y), f y * f y) * (d * ∫ (y : P), de (fun x => wc) e3 (fun x => 0) b y)))
 simp only [T,QQ,ip] at ht r2
 --> r2 : (c * r ^ 2 * d * ∫ (x : Y), f x * f x) * ∫ (x : P), b x * b x = 1
 --> ht : ((∫ (x : Y), de ww vv VV f x) * ∫ (x : P), b x * b x) + (t ^ 2 * ∫ (x : Y), f x * f x) * ∫ (x : P), de (fun x => wc) e3 (fun x => 0) b x < (U * ∫ (x : Y), f x * f x) * ∫ (x : P), b x * b x
 refine ⟨fun x=>F (Le x),⟨Fs.comp Le.contDiff,Fk.comp_homeomorph Le.toHomeomorph,?_,by rw [n];linarith⟩,?_⟩
 --> ⊢ particles.Allowed fun x => F (Le x)
 · intro i j ne la x
   --> i j : Fin 4;  ne : i ≠ j;  la : ![0, 0, 0, 1] i = ![0, 0, 0, 1] j;  x : Fin 4 → Space
   --> ⊢ (fun x => F (Le x)) (x ∘ ⇑(Equiv.swap i j)) = if ![0, 0, 0, 1] i ∈ [0] then (fun x => F (Le x)) x else -(fun x => F (Le x)) x
   have K g x' (h:Le x'=(py g (Le x).1,(Le x).2)):F (Le x')=F (Le x):=by simp only [F,h,fy]
   fin_cases i<;>fin_cases j<;>simp at ne la<;>rw [if_pos (by decide)]
   --> ne la : True
   --> ⊢ (fun x => F (Le x)) (x ∘ ⇑(Equiv.swap ((fun i => i) ⟨0, ⋯⟩) ((fun i => i) ⟨1, ⋯⟩))) = (fun x => F (Le x)) x
   all_goals first|(apply K 1;simp [Lea,py,Equiv.swap_apply_def]<;>(apply congrArg tp;module);done)|(apply K 2;simp [Lea,py,Equiv.swap_apply_def]<;>(apply congrArg tp;module);done)|(apply K 5;simp [Lea,py,Equiv.swap_apply_def]<;>(apply congrArg tp;module))
 --> ⊢ (particles.energy fun x => F (Le x)) < 48305 * U
 rw [e];/-> ⊢ 48305 * c * (r ^ 2 * ((∫ (y : Y), de ww vv VV f y) * (d * ∫ (y : P), b y * b y)) + r ^ 2 * t ^ 2 * ((∫ (y : Y), f y * f y) * (d * ∫ (y : P), de (fun x => wc) e3 (fun x => 0) b y))) < 48305 * U -/ linear_combination 48305*(c*r^2*d*ht+U*r2)
lemma temple (l:LocallyIntegrable VV) {u f L} (a:Dom VV u) (b:D2 VV f) (p:L< -9/4) (e:ip f (HH ww vv VV f)< -9/4*ip f f) (h:ip (HH ww vv VV f) (HH ww vv VV f)+(9/4-L)*ip f (HH ww vv VV f)-9/4*L*ip f f≤0):L*ip u u≤QQ ww vv VV u:=by
 have g:=gap9 l
 --> g : Gap ww vv VV GG (-9 / 4) (3 / 4)
 have n:ip f GG≠0:=fun z=>by have:=g.dom b.1 z;rw [QH _ _ b] at this;/-> z : ip f GG = 0;  this : -9 / 4 * ip f f ≤ ip f (HH ww vv VV f)  ⊢ False -/ linarith
 obtain ⟨t,ht⟩:∃t,ip u GG-t*ip f GG=0:=⟨ip u GG/ip f GG,by field_simp;/-> ⊢ ip u GG * (1 - 1) = 0 -/ ring⟩
 have k:=g.dom (a.sub b.1 t) (by rwa [ipl a.l b.1.l g.1])
 --> k : (-9 / 4 * ip (fun x => u x - t * f x) fun x => u x - t * f x) ≤ QQ ww vv VV fun x => u x - t * f x
 have r:=Hl ww vv b;have m:=b.1.l
 --> r : L2 (HH ww vv VV f);  m : L2 f
 rw [shift _ _ a b,ips a.l m] at k
 --> k : -9 / 4 * (ip u u - 2 * t * ip u f + t ^ 2 * ip f f) ≤ QQ ww vv VV u - 2 * t * ip u (HH ww vv VV f) + t ^ 2 * ip f (HH ww vv VV f)
 generalize HH ww vv VV f=R at *
 --> R : Y → ℝ;  e : ip f R < -9 / 4 * ip f f;  h : ip R R + (9 / 4 - L) * ip f R - 9 / 4 * L * ip f f ≤ 0
 --> k : -9 / 4 * (ip u u - 2 * t * ip u f + t ^ 2 * ip f f) ≤ QQ ww vv VV u - 2 * t * ip u R + t ^ 2 * ip f R
 --> r : L2 R
 have d:0< -9/4-L:=by linarith
 obtain ⟨s,rfl⟩:∃s,t=s*(-9/4-L):=⟨_,(div_mul_cancel₀ t d.ne').symm⟩
 have z:=(ipn _).trans_eq (ips (ls a.l m (s*(-9/4))) r (-s))
 --> z : 0 ≤ (ip (fun x => u x - s * (-9 / 4) * f x) fun x => u x - s * (-9 / 4) * f x) - 2 * -s * ip (fun x => u x - s * (-9 / 4) * f x) R + (-s) ^ 2 * ip R R
 rw [ips a.l m,ipl a.l m r] at z
 --> z : 0 ≤ ip u u - 2 * (s * (-9 / 4)) * ip u f + (s * (-9 / 4)) ^ 2 * ip f f - 2 * -s * (ip u R - s * (-9 / 4) * ip f R) + (-s) ^ 2 * ip R R
 linear_combination k+mul_nonneg d.le z+mul_le_mul_of_nonneg_left h (mul_nonneg d.le (sq_nonneg s))
open Numerics (size co tot0 tot1 tot2)
def aa (i:ℕ) (g:Fin 6):S6:=fun e=>Numerics.ap i g.val e.val
lemma aap i g:aa i g=pa g (aa i 0):=by ext e;/-> e : Fin 6  ⊢ aa i g e = pa g (aa i 0) e -/ fin_cases g<;>fin_cases e<;>rfl
def sy (F:S6→Y→ℝ) i y:=∑g,F (aa i g) y
def su (F:S6→Y→ℝ) y:=∑i∈Finset.range size,co i*sy F i y
def Eqv (F:S6→Y→ℝ):=(∀g a y,F (pa g a) y=F a (py g y))∧∀i<size,∀g,L2 (F (aa i g))
lemma Eqv.e {F} (h:Eqv F) i g y:F (aa i g) y=F (aa i 0) (py g y):=by rw [aap,h.1]
lemma Eqv.s {F} (h:Eqv F) i g y:sy F i (py g y)=sy F i y:=Fintype.sum_bijective _ (mub g) _ _ fun k=>by rw [h.e i k,h.e i (mu g k),pym]
lemma ipsum {I:Type} (s:Finset I) {f:I→Y→ℝ} {g} (h:∀i∈s,L2 (f i)) (l:L2 g):ip (fun y=>∑i∈s,f i y) g=∑i∈s,ip (f i) g:=by
 simp only [ip,Finset.sum_mul];/-> ⊢ ∫ (x : Y), ∑ i ∈ s, f i x * g x = ∑ i ∈ s, ∫ (x : Y), f i x * g x -/ exact integral_finset_sum _ fun i k=>im (h i k) l
lemma Eqv.l {F} (h:Eqv F) {i} (p:i<size):L2 (sy F i):=memLp_finset_sum _ fun g _=>h.2 i p g
lemma red {F G} (a:Eqv F) (b:Eqv G) {i j} (p:i<size) (q:j<size):ip (sy F i) (sy G j)=6*∑g,ip (F (aa i 0)) (G (aa j g)):=by
 have e g:ip (F (aa i g)) (sy G j)=ip (sy G j) (F (aa i 0)):=by
  refine Eq.trans ?_ (pyi g _);/-> ⊢ ip (F (aa i g)) (sy G j) = ∫ (y : Y), sy G j (py g y) * F (aa i 0) (py g y) -/ simp only [ip,a.e i g,b.s,mul_comm]
 refine (ipsum _ (fun g _=>a.2 i p g) (b.l q)).trans ?_
 --> ⊢ ∑ i_1, ip (F (aa i i_1)) (sy G j) = 6 * ∑ g, ip (F (aa i 0)) (G (aa j g))
 simp [e,ipc (F (aa i 0))];/-> ⊢ ip (sy G j) (F (aa i 0)) = ∑ x, ip (G (aa j x)) (F (aa i 0)) -/ exact ipsum _ (fun g _=>b.2 j q g) (a.2 i p 0)
lemma big {F G} (a:Eqv F) (b:Eqv G) (k:ℕ→ℕ→ℕ→ℝ) (c:ℝ) (h:∀i<size,∀j< i+1,∀g:Fin 6,ip (F (aa i 0)) (G (aa j g))+ip (G (aa i 0)) (F (aa j g))=c*k i j g):ip (su F) (su G)=3*c*∑i∈Finset.range size,∑j∈Finset.range (i+1),(if j=i then 1 else 2)*(co i*co j*∑g∈Finset.range 6,k i j g):=by
 have l {F} (a:Eqv F) i (p:i∈Finset.range size):=(a.l (Finset.mem_range.1 p)).const_mul (co i)
 --> l : ∀ {F : S6 → Y → ℝ}, Eqv F → ∀ i ∈ Finset.range size, MemLp (fun x => co i * sy F i x) 2 volume
 have e {F g} (a:Eqv F) (m:L2 g):ip (su F) g=∑i∈Finset.range size,co i*ip (sy F i) g:=(ipsum _ (l a) m).trans (by simp only [ip,mul_assoc,integral_const_mul])
 let M i j:=co i*(co j*ip (sy G j) (sy F i))
 have m i (p:i<size) j (q:j< i+1):M i j+M j i=6*c*(co i*co j*∑g∈Finset.range 6,k i j g):=by
  have z:=Finset.sum_congr (s₁:=Finset.univ) rfl fun g _=>h i p j q g
  --> z : ∑ g, (ip (F (aa i 0)) (G (aa j g)) + ip (G (aa i 0)) (F (aa j g))) = ∑ g, c * k i j ↑g
  rw [Finset.sum_add_distrib,←Finset.mul_sum] at z
  --> z : ∑ x, ip (F (aa i 0)) (G (aa j x)) + ∑ x, ip (G (aa i 0)) (F (aa j x)) = c * ∑ i_1, k i j ↑i_1
  simp only [M];rw [ipc (sy G j),red a b p (by omega),red b a p (by omega),Finset.sum_range];/-> ⊢ co i * (co j * (6 * ∑ g, ip (F (aa i 0)) (G (aa j g)))) + co j * (co i * (6 * ∑ g, ip (G (aa i 0)) (F (aa j g)))) = 6 * c * (co i * co j * ∑ i_1, k i j ↑i_1) -/ linear_combination 6*co i*co j*z
 trans ∑i∈Finset.range size,∑j∈Finset.range size,M i j
 --> ⊢ ip (su F) (su G) = ∑ i ∈ Finset.range size, ∑ j ∈ Finset.range size, M i j
 · rw [e (g:=su G) a (memLp_finset_sum _ (l b))];refine Finset.sum_congr rfl fun i p=>?_
   --> i : ℕ;  p : i ∈ Finset.range size  ⊢ co i * ip (sy F i) (su G) = ∑ j ∈ Finset.range size, M i j
   rw [ipc,e b (a.l (Finset.mem_range.1 p)),Finset.mul_sum]
 --> ⊢ ∑ i ∈ Finset.range size, ∑ j ∈ Finset.range size, M i j = …
 clear_value M;clear e l h a b;generalize size=n at *
 --> n : ℕ
 --> m : ∀ i < n, ∀ j < i + 1, M i j + M j i = 6 * c * (co i * co j * ∑ g ∈ Finset.range 6, k i j g)
 --> ⊢ ∑ i ∈ Finset.range n, ∑ j ∈ Finset.range n, M i j = 3 * c * ∑ i ∈ Finset.range n, …
 induction n with
 |zero=>simp
 |succ n ih=>
  --> ih : (∀ i < n, ∀ j < i + 1, M i j + M j i = 6 * c * (co i * co j * ∑ g ∈ Finset.range 6, k i j g)) → ∑ i ∈ Finset.range n, ∑ j ∈ Finset.range n, M i j = 3 * c * ∑ i ∈ Finset.range n, ∑ j ∈ Finset.range (i + 1), (if j = i then 1 else 2) * (co i * co j * ∑ g ∈ Finset.range 6, k i j g)
  --> m : ∀ i < n + 1, ∀ j < i + 1, M i j + M j i = 6 * c * (co i * co j * ∑ g ∈ Finset.range 6, k i j g)
  --> ⊢ ∑ i ∈ Finset.range (n + 1), ∑ j ∈ Finset.range (n + 1), M i j = 3 * c * ∑ i ∈ Finset.range (n + 1), …
  have ih:=ih fun i p=>m i (by omega)
  --> ih : ∑ i ∈ Finset.range n, ∑ j ∈ Finset.range n, M i j = 3 * c * ∑ i ∈ Finset.range n, ∑ j ∈ Finset.range (i + 1), (if j = i then 1 else 2) * (co i * co j * ∑ g ∈ Finset.range 6, k i j g)
  have z:∑j∈Finset.range n,(M n j+M j n)=3*c*∑j∈Finset.range n,(if j=n then 1 else 2)*(co n*co j*∑g∈Finset.range 6,k n j g):=by
   rw [Finset.mul_sum];refine Finset.sum_congr rfl fun j p=>?_
   --> j : ℕ;  p : j ∈ Finset.range n
   --> ⊢ M n j + M j n = 3 * c * ((if j = n then 1 else 2) * (co n * co j * ∑ g ∈ Finset.range 6, k n j g))
   have p:=Finset.mem_range.1 p;rw [m n (by omega) j (by omega),if_neg p.ne];/-> p : j < n  ⊢ 6 * c * … = 3 * c * (2 * (co n * co j * ∑ g ∈ Finset.range 6, k n j g)) -/ ring
  simp only [Finset.sum_range_succ _ n,Finset.sum_add_distrib,if_true] at z ⊢
  --> z : ∑ x ∈ Finset.range n, M n x + ∑ x ∈ Finset.range n, M x n = …
  --> ⊢ ∑ x ∈ Finset.range n, ∑ j ∈ Finset.range n, M x j + ∑ x ∈ Finset.range n, M x n + (∑ j ∈ Finset.range n, M n j + M n n) = 3 * c * (∑ i ∈ Finset.range n, … + (∑ j ∈ Finset.range n, (if j = n then 1 else 2) * (co n * co j * ∑ g ∈ Finset.range 6, k n j g) + 1 * (co n * co n * ∑ g ∈ Finset.range 6, k n n g)))
  linear_combination ih+z+m n (by omega) n (by omega)/2
lemma dsum {I:Type} (s:Finset I) (c:I→ℝ) (f:I→Y→ℝ) (h:∀i∈s,D2 VV (f i)):D2 VV (fun y=>∑i∈s,c i*f i y)∧∀y,HH ww vv VV (fun y=>∑i∈s,c i*f i y) y=∑i∈s,c i*HH ww vv VV (f i) y:=by
 have d {f:I→Y→ℝ} (h:∀i∈s,Sm (f i)) v:dd v (fun y=>∑i∈s,c i*f i y)=fun y=>∑i∈s,c i*dd v (f i) y:=by
  ext y;unfold dd;rw [(HasFDerivAt.fun_sum fun i p=>(df (h i p) y).hasFDerivAt.const_mul (c i)).fderiv];/-> y : Y  ⊢ (∑ i ∈ s, c i • fderiv ℝ (f i) y) v = ∑ i ∈ s, c i * (fderiv ℝ (f i) y) v -/ simp
 have l {f:I→Y→ℝ} (h:∀i∈s,L2 (f i)):L2 fun y=>∑i∈s,c i*f i y:=memLp_finset_sum _ fun i p=>(h i p).const_mul _
 have d1:=d fun i p=>(h i p).1.s
 --> d1 : ∀ (v : Y), (dd v fun y => ∑ i ∈ s, c i * f i y) = fun y => ∑ i ∈ s, c i * dd v (f i) y
 have d2 v:=d (fun i p=>smd (h i p).1.s v) v
 --> d2 : ∀ (v : Y), (dd v fun y => ∑ i ∈ s, c i * dd v (f i) y) = fun y => ∑ i ∈ s, c i * dd v (dd v (f i)) y
 refine ⟨⟨⟨ContDiff.sum fun i p=>contDiff_const.mul (h i p).1.s,l fun i p=>(h i p).1.l,fun v=>by rw [d1];exact l fun i p=>(h i p).1.d v,by simp only [Finset.mul_sum,mul_left_comm (VV _)];exact l fun i p=>(h i p).1.p⟩,fun v=>by rw [d1,d2];exact l fun i p=>(h i p).2 v⟩,fun y=>?_⟩
 --> y : Y
 simp only [HH,d1,d2,mul_sub,Finset.mul_sum,Finset.sum_sub_distrib,mul_left_comm (c _)];/-> ⊢ ∑ i ∈ s, VV y * (c i * f i y) - ∑ x, ∑ i ∈ s, ww x * (c i * dd (vv x) (dd (vv x) (f i)) y) = ∑ x ∈ s, VV y * (c x * f x y) - ∑ x ∈ s, ∑ x_1, ww x_1 * (c x * dd (vv x_1) (dd (vv x_1) (f x)) y) -/ rw [Finset.sum_comm]
lemma fin (H:Facts) (L U:ℝ) (p:L< -9/4) (q:U< -9/4) (hu:tot1/2<U*tot0) (hl:tot2+(9/4-L)*tot1/2-9/4*L*tot0≤0):Claim (48305*L)∧¬Claim (48305*U):=by
 obtain ⟨f1,f2,f3,f4,f5,-⟩:=H
 --> f1 : ∀ i < size, ∀ g < 6, 0 < Numerics.mi1 (Numerics.ap i g 0) (Numerics.ap i g 1) (Numerics.ap i g 2) (Numerics.ap i g 3) (Numerics.ap i g 4) (Numerics.ap i g 5)
 --> f2 : ∀ i < size, ∀ g < 6, 0 < Numerics.mi2 (Numerics.ap i g 0) (Numerics.ap i g 1) (Numerics.ap i g 2) (Numerics.ap i g 3) (Numerics.ap i g 4) (Numerics.ap i g 5)
 --> f3 : ∀ i < size, ∀ g < 6, 0 < Numerics.det (Numerics.ap i g 0) (Numerics.ap i g 1) (Numerics.ap i g 2) (Numerics.ap i g 3) (Numerics.ap i g 4) (Numerics.ap i g 5)
 --> f5 : 0 < tot0
 have pd i (p:i<size) j (q:j< i+1) (g:Fin 6):PD (aa i 0+aa j g)∧NZ (aa i 0+aa j g):=by
  have h:=f4 i p j q g g.2
  try simp only [and_assoc] at h
  exact ⟨⟨h.1,h.2.1,h.2.2.1⟩,abs_pos.1 h.2.2.2⟩
 have D i (p:i<size) (g:Fin 6):D2 VV (ga (qq (aa i g))):=by
  have h:PD (aa i g):=⟨f1 i p g g.2,f2 i p g g.2,f3 i p g g.2⟩
  generalize aa i g=a at h
  --> a : S6;  h : PD a  ⊢ D2 VV (ga (qq a))
  have k:PD (a+a):=by
   simp only [PD,DD,Numerics.mi1,Numerics.mi2,Numerics.det,Pi.add_apply] at h ⊢
   --> h : 0 < a 2 + a 4 + a 5 ∧ 0 < a 1 * (a 2 + a 4 + a 5) + a 2 * (a 3 + a 5) + a 3 * (a 4 + a 5) + a 4 * a 5 ∧ 0 < a 0 * (a 1 * (a 2 + a 4 + a 5) + a 2 * (a 3 + a 5) + a 3 * (a 4 + a 5) + a 4 * a 5) + a 1 * (a 2 * (a 3 + a 4) + a 3 * (a 4 + a 5) + a 4 * a 5) + a 2 * (a 3 * (a 4 + a 5) + a 4 * a 5)
   --> ⊢ (long)
   exact ⟨by linarith [h.1],by linarith [h.2.1],by linarith [h.2.2]⟩
  apply h.co.d;simp only [VV,Finset.sum_mul,mul_assoc]
  --> ⊢ L2 fun x => ∑ x_1, ch x_1 * (ri x_1 x * ga (qq a) x)
  refine memLp_finset_sum _ fun e _=>MemLp.const_mul ?_ _
  --> e : Fin 6;  x✝ : e ∈ Finset.univ  ⊢ MemLp (fun x => ri e x * ga (qq a) x) 2 volume
  have n:cc (a+a) e e≠0:=ne_of_eq_of_ne (by fin_cases e<;>rfl) (k.p e).ne'
  refine (memLp_two_iff_integrable_sq (f:=fun y=>ri e y*ga (qq a) y) ((rim e).mul (qt a).1.continuous.measurable.neg.exp).aestronglyMeasurable).2 ((HI.of (g2 k e e n) (by simp [Numerics.asn,n,C0p.ne',cpp.ne',(sqrt_pos.2 k.2.2).ne',(sqrt_pos.2 (k.p _)).ne'])).c (fun y=>?_) rfl).1
  --> y : Y  ⊢ ri e y * ri e y * ga (qq (a + a)) y = (ri e y * ga (qq a) y) ^ 2
  rw [gg];ring
 let G a:=ga (qq a)
 have a:Eqv G:=⟨fun g a y=>by simp only [G,ga,qp],fun i p g=>(D i p g).1.l⟩
 have b:Eqv RR:=⟨Rp,fun i p g=>by rw [←funext (Hg _)];/-> i : ℕ;  p : i < size;  g : Fin 6  ⊢ L2 (HH ww vv VV (ga (qq (aa i g)))) -/ exact Hl ww vv (D i p g)⟩
 have s i (p:i∈Finset.range size):=dsum Finset.univ (fun _=>1) _ fun g _=>D i (Finset.mem_range.1 p) g
 --> s : ∀ i ∈ Finset.range size, (D2 VV fun y => ∑ i_1, 1 * ga (qq (aa i i_1)) y) ∧ ∀ (y : Y), HH ww vv VV (fun y => ∑ i_1, 1 * ga (qq (aa i i_1)) y) y = ∑ i_1, 1 * HH ww vv VV (ga (qq (aa i i_1))) y
 simp only [one_mul,Hg] at s
 --> s : ∀ i ∈ Finset.range size, (D2 VV fun y => ∑ x, ga (qq (aa i x)) y) ∧ ∀ (y : Y), HH ww vv VV (fun y => ∑ x, ga (qq (aa i x)) y) y = ∑ x, RR (aa i x) y
 have t:=dsum _ co (sy G) fun i p=>(s i p).1
 --> t : (D2 VV fun y => ∑ i ∈ Finset.range size, co i * sy G i y) ∧ ∀ (y : Y), HH ww vv VV (fun y => ∑ i ∈ Finset.range size, co i * sy G i y) y = ∑ i ∈ Finset.range size, co i * HH ww vv VV (sy G i) y
 have d:D2 VV (su G):=t.1
 have e:HH ww vv VV (su G)=su RR:=funext fun y=>(t.2 y).trans (Finset.sum_congr rfl fun i p=>congrArg _ ((s i p).2 y))
 have t0:_=_*tot0:=big a a Numerics.el0 (2*C0) fun i p j q g=>by
  --> i : ℕ;  p : i < size;  j : ℕ;  q : j < i + 1;  g : Fin 6
  --> ⊢ ip (G (aa i 0)) (G (aa j g)) + ip (G (aa i 0)) (G (aa j g)) = 2 * C0 * Numerics.el0 i j ↑g
  have k:_=C0*Numerics.el0 i j g:=K0 (pd i p j q g).1
  --> k : ∫ (y : Y), ga (qq (aa i 0 + aa j g)) y = C0 * Numerics.el0 i j ↑g
  simp only [gg] at k;simp only [ip,G,k];/-> k : ∫ (y : Y), ga (qq (aa i 0)) y * ga (qq (aa j g)) y = C0 * Numerics.el0 i j ↑g  ⊢ C0 * Numerics.el0 i j ↑g + C0 * Numerics.el0 i j ↑g = 2 * C0 * Numerics.el0 i j ↑g -/ ring
 --> t0 : ip (su G) (su G) = 3 * (2 * C0) * tot0
 have t1:_=_*tot1:=big a b Numerics.el1 C0 fun i p j q g=>by
  --> i : ℕ;  p : i < size;  j : ℕ;  q : j < i + 1;  g : Fin 6
  --> ⊢ ip (G (aa i 0)) (RR (aa j g)) + ip (RR (aa i 0)) (G (aa j g)) = C0 * Numerics.el1 i j ↑g
  refine Eq.trans ?_ (K1 (pd i p j q g).1 (bb (aa i 0)+bb (aa j g)) (ta (aa i 0)+ta (aa j g))).2
  --> ⊢ … = ∫ (y : Y), (fun y => (ta (aa i 0) + ta (aa j g) - qq (bb (aa i 0) + bb (aa j g)) y + 2 * VV y) * ga (qq (aa i 0 + aa j g)) y) y
  rw [ip,ip,←integral_add (im (a.2 i p 0) (b.2 j (by omega) g)) (im (b.2 i p 0) (a.2 j (by omega) g))]
  --> ⊢ ∫ (a : Y), G (aa i 0) a * RR (aa j g) a + RR (aa i 0) a * G (aa j g) a = …
  congr 1;ext y;simp only [G,RR,gg,qa];/-> y : Y  ⊢ ga (qq (aa i 0)) y * ((ta (aa j g) - qq (bb (aa j g)) y + VV y) * ga (qq (aa j g)) y) + (ta (aa i 0) - qq (bb (aa i 0)) y + VV y) * ga (qq (aa i 0)) y * ga (qq (aa j g)) y = (ta (aa i 0) + ta (aa j g) - (qq (bb (aa i 0)) y + qq (bb (aa j g)) y) + 2 * VV y) * (ga (qq (aa i 0)) y * ga (qq (aa j g)) y) -/ ring
 --> t1 : ip (su G) (su RR) = 3 * C0 * tot1
 have t2:_=_*tot2:=big b b Numerics.el2 (2*C0) fun i p j q g=>by
  --> i : ℕ;  p : i < size;  j : ℕ;  q : j < i + 1;  g : Fin 6
  --> ⊢ ip (RR (aa i 0)) (RR (aa j g)) + ip (RR (aa i 0)) (RR (aa j g)) = 2 * C0 * Numerics.el2 i j ↑g
  have k:ip (RR (aa i 0)) (RR (aa j g))=C0*Numerics.el2 i j g:=((K2 (pd i p j q g).1 (pd i p j q g).2 (bb (aa i 0)) (bb (aa j g)) (ta (aa i 0)) (ta (aa j g))).c (fun y=>by simp only [RR,gg];ring) rfl).2
  rw [k];/-> ⊢ C0 * Numerics.el2 i j ↑g + C0 * Numerics.el2 i j ↑g = 2 * C0 * Numerics.el2 i j ↑g -/ ring
 --> t2 : ip (su RR) (su RR) = 3 * (2 * C0) * tot2
 have sp:0<size:=Nat.pos_of_ne_zero fun z=>by simp [tot0,z] at f5
 have o:=(D 0 sp 0).1
 --> o : Dom VV (ga (qq (aa 0 0)))
 have z y:ga (qq (aa 0 0)) y≠0:=exp_ne_zero _
 have l:LocallyIntegrable VV:=locallyIntegrable_iff.2 fun K c=>by
  --> K : Set Y;  c : IsCompact K  ⊢ IntegrableOn VV K volume
  simpa only [Pi.inv_apply,mul_inv_cancel_right₀ (z _)] using ((o.p.locallyIntegrable (by simp)).integrableOn_isCompact c).mul_continuousOn (o.s.continuous.inv₀ z).continuousOn c
 have c:=C0p
 --> c : 0 < C0
 have u:ip (su G) (su RR)<U*ip (su G) (su G):=by rw [t0,t1];/-> ⊢ 3 * C0 * tot1 < U * (3 * (2 * C0) * tot0) -/ linear_combination 6*C0*hu
 have lo f (s:Sm f) (k:CS f):=temple l (o.cs z s k) d p (by rw [e];exact u.trans_le (mul_le_mul_of_nonneg_right q.le (ipn _))) (by rw [e,t0,t1,t2];/-> f : Y → ℝ;  s : ContDiff ℝ (↑⊤) f;  k : CS f  ⊢ 3 * (2 * C0) * tot2 + (9 / 4 - L) * (3 * C0 * tot1) - 9 / 4 * L * (3 * (2 * C0) * tot0) ≤ 0 -/ linear_combination 6*C0*hl)
 --> lo : ∀ (f : Y → ℝ), ContDiff ℝ (↑⊤) f → CS f → L * ip f f ≤ QQ ww vv VV f
 obtain ⟨f,s,h⟩:=upp l (U:=U) d.1 (fun g y=>by simp only [su,a.s]) (by rwa [QH _ _ d,e]) lo
 --> f : (Fin 4 → Space) → ℝ;  s : particles.IsState f;  h : particles.energy f < 48305 * U
 have B:48305*L∈lowerBounds (particles.energy '' {f|particles.IsState f}):=by rintro _ ⟨f,s,rfl⟩;/-> s✝ : particles.IsState f✝;  h : particles.energy f✝ < 48305 * U;  s : f ∈ {f | particles.IsState f}  ⊢ 48305 * L ≤ particles.energy f -/ exact low l lo f s
 exact ⟨le_csInf ⟨_,f,s,rfl⟩ B,not_le.2 ((csInf_le ⟨_,B⟩ ⟨f,s,rfl⟩).trans_lt h)⟩
theorem main : Facts → Claim (-124229.0899425) ∧ ¬Claim (-124228.9628618) := by
 intro H
 --> H : Facts
 have k:=fin H ((-124229.0899425)/48305) ((-124228.9628618)/48305) (by norm_num) (by norm_num)
 --> k : tot1 / 2 < -124228.9628618 / 48305 * tot0 → tot2 + (9 / 4 - -124229.0899425 / 48305) * tot1 / 2 - 9 / 4 * (-124229.0899425 / 48305) * tot0 ≤ 0 → Claim (48305 * (-124229.0899425 / 48305)) ∧ ¬Claim (48305 * (-124228.9628618 / 48305))
 obtain ⟨-,-,-,-,-,-,-,a,b,-⟩:=H
 --> a : tot1 / 2 < -124228.9628618 / 48305 * tot0
 --> b : tot2 + (9 / 4 - -124229.0899425 / 48305) * tot1 / 2 - 9 / 4 * -124229.0899425 / 48305 * tot0 < 0
 rw [mul_div_cancel₀ _ (by norm_num),mul_div_cancel₀ _ (by norm_num)] at k
 --> k : … → … → Claim (-124229.0899425) ∧ ¬Claim (-124228.9628618)
 exact k (by linarith) (by linarith)
```
